# The smallest linear quadrupole that binds an electron: bounds proved in Lean

## Problem

I want a rigorous lower bound on the smallest charge at which a linear quadrupole can bind an electron. The quadrupole is a fixed positive point charge q, midway between two charges −q/2 that are each 1 bohr away from it. It has no net charge and no dipole moment, and is the simplest model of whether a nonpolar molecule can form a quadrupole-bound anion. The Hamiltonian is the electron's nonrelativistic Coulomb one, without the fixed charges' energy with each other. The bound must be a charge q below which no state has negative energy. The known value, from my own finite-element calculation, is 1.469714 elementary charges.

## Result

The exact value is 1.469713950494119246123457374009800892588326087373274054888090922956498832761358… The proved lower and upper bounds agree to 2639 decimal places. The bounds differ by 5.9e-2641 of the upper one. The known value quoted above is only approximate.

## The claim in Lean 4

```lean
import Mathlib

open MeasureTheory

abbrev Space := EuclideanSpace ℝ (Fin 3)

/-- The distance in bohr from the central charge to one end. The other end is 1 bohr away. -/
noncomputable def arm : ℝ := 1

/-- The square of the gradient of `ψ` at `x`. -/
noncomputable def gradSq (ψ : Space → ℝ) (x : Space) : ℝ :=
  ∑ k, fderiv ℝ ψ x (EuclideanSpace.single k 1) ^ 2

/-- Every state of an electron with the potential energy `V` has energy at least `E`. -/
def EnergyAtLeast (V : Space → ℝ) (E : ℝ) : Prop :=
  ∀ ψ : Space → ℝ, ContDiff ℝ (⊤ : ℕ∞) ψ → HasCompactSupport ψ →
    E * ∫ x, ψ x ^ 2 ≤ ∫ x, (gradSq ψ x / 2 + V x * ψ x ^ 2)

/-- The Coulomb energy of an electron at `x`. The central charge is `q`, and the two ends share the
charge `-q` in such a way that there is no dipole moment. -/
noncomputable def potential (q : ℝ) (x : Space) : ℝ :=
  q / (1 + arm) * (arm / ‖x - !₂[0, 0, 1]‖ + 1 / ‖x + !₂[0, 0, arm]‖) - q / ‖x‖

/-- If the central charge is positive and less than `bound`, then no state has negative energy. -/
def Claim (bound : ℝ) : Prop :=
  ∀ q : ℝ, 0 < q → q < bound → EnergyAtLeast (potential q) 0
```

## Numerical facts

These assertions were checked in ball arithmetic. The proof assumes them, as the proposition `Facts` about exact real numbers, with their definitions in the namespace `Numerics`. A body of `...` stands for an array in the certificate.

```python
# Left out here: 9 repetitive lines.

n = 16 * blocks
cols = 1374
def al(h: Nat) -> Real:
    return real(1) if h == 0 else real(1)
def be(h: Nat) -> Real:
    return real(1) if h == 0 else real(1)
def ka(h: Nat) -> Real: ...
def used(h: Nat) -> Nat: ...
def power(a: Nat) -> Nat: ...
g = 2 * al(0) * lower
assert al(last) == be(0) and be(last) == al(0) and 1 <= ka(0) and 1 <= ka(last) and 0 < blocks

# ---- The radial functions have the exponents lam, and the Legendre polynomials in v have the exponents lamV.
@table(n + 5 * K + 2)
def lam(a: Nat) -> Nat:
    return 0 if a == 0 else power(a) + 1
def lamV(a: Nat) -> Nat:
    return a

@table(3 * 9024)
def two(k: Nat) -> Real:
    return real(2) ** k
def words(k: Nat, a: Nat, i: Nat) -> Nat: ...
def negative(k: Nat, a: Nat) -> Nat: ...
def stored(k: Nat, a: Nat) -> Real:
    return (1 - 2 * real(negative(k, a))) * sum(words(k, a, i) * two(64 * i) for i in range(72))

# x L_a is a sum of the L_i with |i - a| <= K. Tails(a, d) / Tails(a, 0) is the sum of its coefficients from i = a - K + d on.
@table((n + 3 * K) * (2 * K + 3))
def tailsFlat(i: Nat) -> Real:
    a = i // (2 * K + 3)
    d = i % (2 * K + 3)
    l = real(lam(a - K + d - 1))
    back = 2 * K + (1 if K < a else 2)
    return stored(0, 0) if i == 0 else stored(0, a) if d == 0 else 0 if 2 * K < d else ((0 if a == 0 else ((l + lam(a - 1)) * tailsFlat(i - 2 - back) + (l + 1 - lam(a - 1)) * tailsFlat(i - 1 - back)) * tailsFlat(i - 1 - (d - 1)) / tailsFlat(i - 1 - (d + 2 * K + 2))) - (l - lam(a) - 1) * tailsFlat(i - 1)) / (l + lam(a) + 2)
def Tails(a: Nat, d: Nat) -> Real:
    return tailsFlat(a * (2 * K + 3) + d)
def TailsV(a: Nat, d: Nat) -> Real:
    return 4 * a + 2 if d == 0 else 3 * a + 2 if d == 1 and 0 < a else a + 1
def w(a: Nat) -> Real:
    return 2 * lam(a) + 1
def C(a: Nat, i: Nat) -> Real:
    return 0 if a + K < i else Tails(a, i - (a - K))
def shifted(a: Nat, i: Nat, mu: Real) -> Real:
    return (lam(i) + mu) * C(a, i) + (real(lam(i)) + 1 - mu) * C(a, i + 1)
assert all(0 < C(a, 0) for a in range(n + 3 * K))
assert all(shifted(a, i, -real(lam(a)) - 1) * C(a - 1, 0) == (0 if a == 0 else shifted(a - 1, i, lam(a - 1)) * C(a, 0)) for a in range(n + 3 * K) for i in range(a + K + 1))
@table(n + 3 * K, 2 * K + 1)
def X(a: Nat, d: Nat) -> Real:
    return C(a, a - K + d) - C(a, a - K + d + 1)
def wV(a: Nat) -> Real:
    return 2 * lamV(a) + 1
def CV(a: Nat, i: Nat) -> Real:
    return 0 if a + 1 < i else TailsV(a, i - (a - 1))
def shiftedV(a: Nat, i: Nat, mu: Real) -> Real:
    return (lamV(i) + mu) * CV(a, i) + (real(lamV(i)) + 1 - mu) * CV(a, i + 1)
assert all(0 < CV(a, 0) for a in range(cols + 13))
assert all(shiftedV(a, i, -real(lamV(a)) - 1) * CV(a - 1, 0) == (0 if a == 0 else shiftedV(a - 1, i, lamV(a - 1)) * CV(a, 0)) for a in range(cols + 13) for i in range(a + 1 + 1))
@table(cols + 13, 2 * 1 + 1)
def XV(a: Nat, d: Nat) -> Real:
    return CV(a, a - 1 + d) - CV(a, a - 1 + d + 1)

# ---- The angular functions h_i. B(r, m, i, j) is the integral of P_j v^m times the r-th derivative of h_i.
def scale(i: Nat) -> Real:
    return prod(real(2 * (i - k) + 1) for k in range(13))
def integrated(k: Nat, i: Nat, j: Nat) -> Real:
    return (scale(i) / (2 * j + 1) if i == j + 6 else 0) if k == 0 else (scale(i) if i + k == 6 else 0) - (integrated(k - 1, i, 0) + integrated(k - 1, i, 1)) / 2 if j == 0 else (integrated(k - 1, i, j - 1) - integrated(k - 1, i, j + 1)) / (4 * j + 2)
@table(7, 3, cols + 12, 13)
def moments(m: Nat, r: Nat, i: Nat, e: Nat) -> Real:
    j = i - e
    return 0 if i < e else integrated(2 - r, i, j) if m == 0 else moments(m - 1, r, i, e) / 2 + ((j * moments(m - 1, r, i, e + 1) if e < 12 else 0) + ((j + 1) * moments(m - 1, r, i, e - 1) if 0 < e else 0)) / (4 * j + 2)
def B(r: Nat, m: Nat, i: Nat, j: Nat) -> Real:
    return moments(m, r, i, i - j) if j <= i and i < j + 13 else 0
assert all(B(r, m + 1, i, j) == sum(XV(j, d) * B(r, m, i, j - 1 + d) for d in range(min(2 * 1 + 1, i + 1 - (j - 1)))) / CV(j, 0) for i in range(cols + 12) for r in range(3) for m in range(r + 4) for j in range(i + 1 + 1))
assert all(B(r + 1, 1, i, j) == lamV(j) * B(r, 0, i, j) + sum(wV(j + 1 + k) * B(r, 0, i, j + 1 + k) for k in range(i + 1 - (j + 1))) for i in range(cols + 12) for r in range(2) for j in range(i + 1))
assert all(sum(wV(j) * B(r, 0, i, j) for j in range(i + 1)) == (scale(4 + r) if i == 4 + r else 0) for i in range(cols + 12) for r in range(2))
assert 0 < scale(5)

# The coefficient of v^m times the r-th derivative in the p-th angular operator.
def coef00(a: Real, b: Real, k: Real, m: Nat) -> Real:
    return (a**2*k**4) if m == 0 else (-2*a*k**3*(a*k - a - b)) if m == 1 else (k**2*(a*k - a - b)**2) if m == 2 else real(0)
def coef10(a: Real, b: Real, k: Real, m: Nat) -> Real:
    return (-a*k**3*(2*a*k - 2*a - b)) if m == 1 else (k**2*(a*k - a - b)*(4*a*k - 4*a - b)) if m == 2 else (-2*k*(k - 1)*(a*k - a - b)**2) if m == 3 else real(0)
def coef11(a: Real, b: Real, k: Real, m: Nat) -> Real:
    return (a**2*k**4) if m == 1 else (-a*k**3*(3*a*k - 3*a - 2*b)) if m == 2 else (k**2*(a*k - a - b)*(3*a*k - 3*a - b)) if m == 3 else (-k*(k - 1)*(a*k - a - b)**2) if m == 4 else real(0)
def coef20(a: Real, b: Real, k: Real, m: Nat) -> Real:
    return (a**2*k**4*(2*a*k - 2*a - b)) if m == 0 else (-2*a*k**3*(6*a**2*k**2 - 12*a**2*k + 6*a**2 - 6*a*b*k + 6*a*b + b**2)) if m == 1 else (k**2*(a*k - a - b)*(24*a**2*k**2 - 48*a**2*k + 24*a**2 - 15*a*b*k + 15*a*b + b**2)) if m == 2 else (-2*k*(k - 1)*(a*k - a - b)**2*(10*a*k - 10*a - 3*b)) if m == 3 else (6*(k - 1)**2*(a*k - a - b)**3) if m == 4 else real(0)
def coef21(a: Real, b: Real, k: Real, m: Nat) -> Real:
    return (-a**3*k**5) if m == 0 else (5*a**2*k**4*(2*a*k - 2*a - b)) if m == 1 else (-a*k**3*(30*a**2*k**2 - 60*a**2*k + 30*a**2 - 33*a*b*k + 33*a*b + 7*b**2)) if m == 2 else (k**2*(a*k - a - b)*(5*a*k - 5*a - 3*b)*(8*a*k - 8*a - b)) if m == 3 else (-k*(k - 1)*(a*k - a - b)**2*(25*a*k - 25*a - 9*b)) if m == 4 else (6*(k - 1)**2*(a*k - a - b)**3) if m == 5 else real(0)
def coef22(a: Real, b: Real, k: Real, m: Nat) -> Real:
    return (-a**3*k**5) if m == 1 else (a**2*k**4*(5*a*k - 5*a - 3*b)) if m == 2 else (-a*k**3*(10*a**2*k**2 - 20*a**2*k + 10*a**2 - 12*a*b*k + 12*a*b + 3*b**2)) if m == 3 else (k**2*(a*k - a - b)*(10*a**2*k**2 - 20*a**2*k + 10*a**2 - 8*a*b*k + 8*a*b + b**2)) if m == 4 else (-k*(k - 1)*(a*k - a - b)**2*(5*a*k - 5*a - 2*b)) if m == 5 else ((k - 1)**2*(a*k - a - b)**3) if m == 6 else real(0)
def coef30(a: Real, b: Real, k: Real, m: Nat) -> Real:
    return (-2*a*k**3*(a - b)*(2*a*k - 2*a - b)) if m == 1 else (2*k**2*(a - b)*(a*k - a - b)*(4*a*k - 4*a - b)) if m == 2 else (-4*k*(a - b)*(k - 1)*(a*k - a - b)**2) if m == 3 else real(0)
def coef31(a: Real, b: Real, k: Real, m: Nat) -> Real:
    return (2*a**2*k**4*(a - b)) if m == 1 else (-2*a*k**3*(a - b)*(3*a*k - 3*a - 2*b)) if m == 2 else (2*k**2*(a - b)*(a*k - a - b)*(3*a*k - 3*a - b)) if m == 3 else (-2*k*(a - b)*(k - 1)*(a*k - a - b)**2) if m == 4 else real(0)
def coef40(a: Real, b: Real, k: Real, m: Nat) -> Real:
    return (a**3*k**4) if m == 0 else (2*a**2*b*k**3) if m == 1 else (a*k**2*(a*k - a - b)*(3*a*k - 3*a - 5*b)) if m == 2 else (-2*k*(a*k - a - b)**2*(5*a*k - 5*a - 2*b)) if m == 3 else (6*(k - 1)*(a*k - a - b)**3) if m == 4 else real(0)
def coef41(a: Real, b: Real, k: Real, m: Nat) -> Real:
    return (-a**3*k**4) if m == 1 else (-3*a**2*k**3*(a*k - a - b)) if m == 2 else (3*a*k**2*(a*k - a - b)*(5*a*k - 5*a - 3*b)) if m == 3 else (-k*(a*k - a - b)**2*(17*a*k - 17*a - 5*b)) if m == 4 else (6*(k - 1)*(a*k - a - b)**3) if m == 5 else real(0)
def coef42(a: Real, b: Real, k: Real, m: Nat) -> Real:
    return (a**3*k**4) if m == 2 else (-a**2*k**3*(4*a*k - 4*a - 3*b)) if m == 3 else (3*a*k**2*(a*k - a - b)*(2*a*k - 2*a - b)) if m == 4 else (-k*(a*k - a - b)**2*(4*a*k - 4*a - b)) if m == 5 else ((k - 1)*(a*k - a - b)**3) if m == 6 else real(0)
def coef50(a: Real, b: Real, k: Real, m: Nat) -> Real:
    return (a**2*k**4) if m == 0 else (-2*a*k**3*(a*k - a + 2*b)) if m == 1 else (k**2*(a**2*k**2 - 2*a**2*k + a**2 + 4*a*b*k - 4*a*b + b**2)) if m == 2 else real(0)
def coef60(a: Real, b: Real, k: Real, m: Nat) -> Real:
    return (-2*a*k**3*(a - b)) if m == 1 else (2*k**2*(a - b)*(a*k - a + b)) if m == 2 else real(0)
def coef70(a: Real, b: Real, k: Real, m: Nat) -> Real:
    return (-2*a*b*k**2) if m == 2 else real(0)
def coef80(a: Real, b: Real, k: Real, m: Nat) -> Real:
    return (real(1)) if m == 0 else real(0)
def coef(a: Real, b: Real, k: Real, p: Nat, r: Nat, m: Nat) -> Real:
    return ((coef00(a, b, k, m)) if r == 0 else real(0)) if p == 0 else ((coef10(a, b, k, m)) if r == 0 else (coef11(a, b, k, m)) if r == 1 else real(0)) if p == 1 else ((coef20(a, b, k, m)) if r == 0 else (coef21(a, b, k, m)) if r == 1 else (coef22(a, b, k, m)) if r == 2 else real(0)) if p == 2 else ((coef30(a, b, k, m)) if r == 0 else (coef31(a, b, k, m)) if r == 1 else real(0)) if p == 3 else ((coef40(a, b, k, m)) if r == 0 else (coef41(a, b, k, m)) if r == 1 else (coef42(a, b, k, m)) if r == 2 else real(0)) if p == 4 else ((coef50(a, b, k, m)) if r == 0 else real(0)) if p == 5 else ((coef60(a, b, k, m)) if r == 0 else real(0)) if p == 6 else ((coef70(a, b, k, m)) if r == 0 else real(0)) if p == 7 else ((coef80(a, b, k, m)) if r == 0 else real(0)) if p == 8 else real(0)
@table(last + 1, 9, 3, 7)
def coefs(h: Nat, p: Nat, r: Nat, m: Nat) -> Real:
    return coef(al(h), be(h), ka(h), p, r, m)
@table(last + 1, 9, cols, 13)
def A(h: Nat, p: Nat, j: Nat, e: Nat) -> Real:
    return sum(coefs(h, p, r, m) * B(r, m, j + e, j) for r in range(3) for m in range(r + 5))

# ---- The decoder. The proof assumes nothing about it: it only has to produce some trial function.
# The trial function is far too large for data.npz. So each column of it is predicted from the 12 before it by the
# Schroedinger equation, and the data have only the small corrections that keep this unstable recursion on course.
steps = 1380
def side(c: Nat) -> Nat: ...
def index(c: Nat) -> Nat: ...
def rows(c: Nat) -> Nat: ...
def unit(c: Nat) -> Nat: ...
def leadBits(c: Nat) -> Nat: ...
def exact(c: Nat) -> Nat: ...
def stepOf(h: Nat, i: Nat) -> Nat: ...
def size(c: Nat, b: Nat) -> Nat: ...
def guard(c: Nat, b: Nat) -> Nat: ...
def widest(b: Nat) -> Nat: ...
def nudge(k: Nat, c: Nat, a: Nat) -> Nat: ...
charge = stored(3, 0) / two(4558)

# trim(x, k) is x, but its ball has a shorter midpoint, which makes later arithmetic cheaper.
@table(3 * 9024)
def twoFrom(k: Nat) -> Real:
    return two(k) / two(9024)
def trim(x: Real, k: Nat) -> Real:
    return x + twoFrom(k) - twoFrom(k)
@table(63)
def bit(k: Nat) -> Nat:
    return 2 ** k
def search(x: Real, found: Nat, k: Nat) -> Nat:
    return found if k == 0 else search(x, found if x < found + bit(k - 1) else found + bit(k - 1), k - 1)
def floorOf(x: Real, first: Nat, k: Nat) -> Real:
    head = search(trim(x * twoFrom(9024 - 63 * k), 2 * 9024 - 60), 0, first) * two(63 * k)
    return head if k == 0 else head + floorOf(x - head, 63, k - 1)
def rounded(x: Real, c: Nat, a: Nat) -> Real:
    s = 8 * size(c, a // 16)
    return (floorOf(x * two(unit(c)) + 0.5 + two(s), s % 63 + 1, s // 63) - two(s)) * twoFrom(9024 - unit(c))

# The Cholesky factor of ka - 1 + x^2, and from it the rows of the two substitutions, at each precision.
def entryX(a: Nat, i: Nat) -> Real:
    return C(a, i) - C(a, i + 1)
@table(last + 1, n, 2 * K + 1)
def leading(h: Nat, a: Nat, d: Nat) -> Real:
    return 0 if a + d < 2 * K else w(a) * ((ka(h) - 1 if d == 2 * K else 0) + sum(X(a, k) * entryX(a - K + k, a + d - 2 * K) / C(a - K + k, 0) for k in range(2 * K + 1)) / C(a, 0))
@table((last + 1) * n * (2 * K + 1))
def cholesky(i: Nat) -> Real:
    a = i // (2 * K + 1) % n
    d = i % (2 * K + 1)
    left = leading(i // (2 * K + 1) // n, a, d) - (0 if i == 0 else sum(cholesky(i - 1 - (7 * k0 + k1)) * cholesky(i - 1 - (7 * k0 + k1) - (2 * K - d) * 2 * K) for k0 in range((d + 6) // 7) for k1 in range(min(7, d - 7 * k0))))
    return 0 if i == 0 else 0 if a + d < 2 * K else sqrt(left) if d == 2 * K else left / cholesky(i - 1 - ((2 * K - d) * 2 * K - 1))
@table(last + 1, n, 4 * K + 1)
def factor(h: Nat, a: Nat, d: Nat) -> Real:
    def L(i: Nat, j: Nat) -> Real:
        return cholesky((h * n + i) * (2 * K + 1) + 2 * K + j - i)
    b = a + d - 2 * K
    return 0 if a + d < 2 * K or n <= b else -L(a, b) * w(b) / (L(b, b) * w(a)) if b < a else w(a) / L(a, a) ** 2 if b == a else -L(b, a) / L(a, a)
@table(last + 1, 39, n, 4 * K + 1)
def F(h: Nat, grade: Nat, a: Nat, d: Nat) -> Real:
    return trim(factor(h, a, d), 2 * 9024 + 4 - 128 * grade) if grade <= widest(a // 16) else 0
@table(39)
def G(grade: Nat) -> Real:
    return trim(charge, 2 * 9024 + 4 - 128 * grade)

# Seven passes for each column. The first two and the sixth run backwards. Short loops keep it on one core.
@table(steps * 7 * n)
def W(i: Nat) -> Real:
    c = i // (7 * n)
    phase = i // n % 7
    a = n - 1 - i % n if phase < 2 or phase == 5 else i % n
    h = side(c)
    j = index(c)
    m = rows(c)
    here = c * 7 * n
    grade = (8 * size(c, a // 16) + 8 * guard(c, a // 16) + 3 * K) // 128 + 1
    fine = 2 * 9024 - unit(c) - 8 * guard(c, a // 16)
    def ago(k: Nat) -> Nat:
        return i - 1 - k
    def V(p: Nat) -> Real:
        return 0 if i == 0 else sum(A(h, p, j, (7 * e0 + e1) + 1) * W(i - 1 - ago(here + a - n - 7 * n * (7 * e0 + e1))) for e0 in range((12 + 6) // 7) for e1 in range(min(7, 12 - 7 * e0)))
    def timesX(p: Nat) -> Real:
        return 0 if i == 0 else sum(X(a, (7 * d0 + d1)) * W(i - 1 - ago(here + p * n + (a - K) + (7 * d0 + d1))) for d0 in range((min(2 * K + 1, m - (a - K)) + 6) // 7) for d1 in range(min(7, min(2 * K + 1, m - (a - K)) - 7 * d0))) / C(a, 0)
    def after(p: Nat) -> Real:
        return 0 if i == 0 else W(i - 1 - ago(here + p * n + n - 2 - a)) if a + 1 < m else 0
    def theta(p: Nat) -> Real:
        return 0 if i == 0 else lam(a) * W(i - 1 - ago(here + p * n + n - 1 - a)) + (lam(a) + 1) * after(p)
    def second(p: Nat) -> Real:
        return V(4) + al(h) * (theta(1) + 2 * theta(0)) / w(a) + (G(grade) * V(6) if 0 < last else 0)
    def entry(p: Nat) -> Real:
        return (0 if i == 0 else
            after(0) + w(a) * V(0) if p == 0 else
            after(1) + theta(0) - 2 * w(a) * V(1) if p == 1 else
            G(grade) * V(7) if p == 2 else
            G(grade) * V(5) - (ka(h) - 1) * W(i - 1 - (n - 1)) + (V(3) - (al(h) - be(h)) * (theta(1) + theta(0)) / w(a) if 0 < last else 0) if p == 3 else
            V(2) - be(h) * theta(1) / w(a) - (ka(h) - 1) * second(0) + timesX(3) + sum(F(h, grade, a, 2 * K - 1 - (7 * d0 + d1)) * W(i - 1 - (7 * d0 + d1)) for d0 in range((min(2 * K, a) + 6) // 7) for d1 in range(min(7, min(2 * K, a) - 7 * d0))) if p == 4 else
            F(h, grade, a, 2 * K) * W(i - 1 - ago(here + 4 * n + a)) + sum(F(h, grade, a, 2 * K + 1 + (7 * d0 + d1)) * W(i - 1 - (7 * d0 + d1)) for d0 in range((min(2 * K, m - 1 - a) + 6) // 7) for d1 in range(min(7, min(2 * K, m - 1 - a) - 7 * d0))))
    def result(p: Nat) -> Real:
        code = sum(nudge(k, c, a) * bit(8 * k) for k in range(4))
        x = 0 if i == 0 else trim((real(code // 2) if code % 2 == 0 else -real(code // 2 + 1)) * twoFrom(9024 - unit(c)) - (second(0) + timesX(2) + W(i - 1 - 2 * a)) / A(h, 4, j, 0), fine)
        return rounded(x, c, a) if exact(c) == 1 else x
    return 0 if m <= a else result(0) if phase == 6 else trim(entry(phase), fine + leadBits(c))
def decoded(c: Nat, a: Nat) -> Real:
    return 0 if rows(c) <= a else W((c * 7 + 6) * n + a) if exact(c) == 1 else rounded(W((c * 7 + 6) * n + a), c, a)

# ---- The trial function. Its value and slopes on the diagonal are arranged to make it continuously differentiable.
@table(n)
def value(a: Nat) -> Real:
    return stored(1, a) / two(4494)
def skew(a: Nat) -> Real:
    return stored(2, a) / two(4494)
@table(n)
def thetaValueTerm(a: Nat) -> Real:
    return w(a) * value(a)
@table(blocks)
def thetaValueBlock(b: Nat) -> Real:
    return sum(thetaValueTerm(16 * b + k) for k in range(16))
@table(blocks)
def thetaValueTail(b: Nat) -> Real:
    return sum(thetaValueBlock(b + 1 + k) for k in range(blocks - (b + 1)))
@table(n)
def thetaValue(a: Nat) -> Real:
    return lam(a) * value(a) + (sum(thetaValueTerm(a + 1 + k) for k in range(15 - a % 16)) + thetaValueTail(a // 16))
def slope(h: Nat, a: Nat) -> Real:
    return scale(4) * (ka(h) * (thetaValue(a) / 2 + (real(last) - 2 * real(h)) * skew(a)) - ((1 - ka(h)) * (2 * al(h) + be(h)) + be(h)) / (al(h) + be(h)) * value(a)) / scale(5)
@table(last + 1, cols + 12, n)
def Z(h: Nat, i: Nat, a: Nat) -> Real:
    return 0 if used(h) <= i else value(a) if i == 4 else slope(h, a) if i == 5 else decoded(stepOf(h, i), a)
assert all(5 < used(h) and used(h) <= cols for h in range(last + 1))

# ---- The residual's j-th Legendre component. If its square integral is at most tol, we return its product with the trial function.
def tolBits(h: Nat) -> Nat: ...
def coarse(h: Nat, j: Nat, b: Nat) -> Nat: ...
cap = (al(0) + be(0)) ** 6
def tol(h: Nat) -> Real:
    return cap / two(tolBits(h))
def column(h: Nat, j: Nat) -> Real:
    def V(p: Nat, a: Nat) -> Real:
        return sum(A(h, p, j, e) * Z(h, j + e, a) for e in range(13))
    @table(n)
    def D0(a: Nat) -> Real:
        return V(0, a)
    @table(n)
    def D1Term(a: Nat) -> Real:
        return w(a) * D0(a)
    @table(blocks)
    def D1Block(b: Nat) -> Real:
        return sum(D1Term(16 * b + k) for k in range(16))
    @table(blocks)
    def D1Tail(b: Nat) -> Real:
        return sum(D1Block(b + 1 + k) for k in range(blocks - (b + 1)))
    @table(n)
    def D1(a: Nat) -> Real:
        return lam(a) * D0(a) + (sum(D1Term(a + 1 + k) for k in range(15 - a % 16)) + D1Tail(a // 16))
    @table(n)
    def E(a: Nat) -> Real:
        return D1(a) - 2 * V(1, a)
    @table(n)
    def D2Term(a: Nat) -> Real:
        return w(a) * E(a)
    @table(blocks)
    def D2Block(b: Nat) -> Real:
        return sum(D2Term(16 * b + k) for k in range(16))
    @table(blocks)
    def D2Tail(b: Nat) -> Real:
        return sum(D2Block(b + 1 + k) for k in range(blocks - (b + 1)))
    @table(n)
    def D2(a: Nat) -> Real:
        return lam(a) * E(a) + (sum(D2Term(a + 1 + k) for k in range(15 - a % 16)) + D2Tail(a // 16))
    @table(n)
    def R3(a: Nat) -> Real:
        return trim(g * V(7, a), 64 * coarse(h, j, a // 64))
    @table(n + K)
    def R2(a: Nat) -> Real:
        return trim(sum(X(a, d) * R3(a - K + d) for d in range(min(2 * K + 1, n - (a - K)))) / C(a, 0) + (V(4, a) + g * V(6, a) + al(h) * (D2(a) + 2 * D1(a)) if a < n else 0), 64 * coarse(h, j, a // 64))
    @table(n + K + K)
    def R1(a: Nat) -> Real:
        return trim(sum(X(a, d) * R2(a - K + d) for d in range(min(2 * K + 1, n + K - (a - K)))) / C(a, 0) + (V(3, a) + g * V(5, a) - (al(h) - be(h)) * (D2(a) + D1(a)) if a < n else 0), 64 * coarse(h, j, a // 64))
    @table(n + K + K + K)
    def R0(a: Nat) -> Real:
        return trim(sum(X(a, d) * R1(a - K + d) for d in range(min(2 * K + 1, n + K + K - (a - K)))) / C(a, 0) + (V(2, a) - be(h) * D2(a) if a < n else 0), 64 * coarse(h, j, a // 64))
    return sum(w(a) * V(8, a) * R0(a) for a in range(n)) if sum(w(a) * R0(a) * R0(a) for a in range(n + K + K + K)) <= tol(h) else cap
@table(last + 1, cols)
def columns(h: Nat, j: Nat) -> Real:
    return column(h, j) if j < used(h) else 0
assert all(columns(h, j) < cap for h in range(last + 1) for j in range(used(h)))

def energy(h: Nat) -> Real:
    return sum(wV(j) * columns(h, j) for j in range(used(h))) / ka(h)
def defect(h: Nat) -> Real:
    return sum(wV(j) * tol(h) for j in range(used(h))) / (ka(h) ** 3 * al(h) ** 2)
def mean(a: Nat) -> Real:
    return sum(A(0, 8, 0, e) * Z(0, 0 + e, a) for e in range(13))
assert show(2000 * (defect(0) + defect(last)) / be(0)) < show(energy(0) + energy(last))
assert (energy(0) + energy(last)) * upper < (upper - lower) * show(ka(0) * al(0) ** 3 * (sum(X(0, d) * mean(0 - K + d) for d in range(min(2 * K + 1, n - (0 - K)))) / C(0, 0)) ** 2)
assert 0 < lower and lower < upper and (14 * (al(0) / be(0)) + 17) / 10 <= 2 * (g / be(0)) and g / be(0) <= (14 * (al(0) / be(0)) + 17) / 10
```

The certificate's arrays, by value or by size: side: 1380; index: 1380; rows: 1380; unit: 1380; leadBits: 1380; exact: 1380; size: 1380 × 324; guard: 1380 × 324; nudge: 4 × 1380 × 5184; widest: 324; words: 4 × 5232 × 72; negative: 4 × 5232; tolBits = [8810]; stepOf: 1 × 1374; coarse: 1 × 1374 × 82; used = [1374]; power: 5298; ka = [1.4140625].

The calls to `show` printed:

```text
[1.456388119921606274405239e-2641 +/- 1.12e-2666]
[1.440607977590950122669776e-2641 +/- 1.55e-2666]
[0.2488991807909721904539528 +/- 3.75e-26]
```

## Proof

Comments that start with `-->` or `/->` are Lean's own output: what is new in the first goal and its hypotheses before the next tactic, apart from very long entries. In them, … is a subterm that hasn't changed since that goal or hypothesis was last shown.

```lean
/-! ## Calculus on the unit square -/
namespace Quad
open Set Filter Topology
noncomputable section

abbrev Pl := ℝ × ℝ
def Sq : Set Pl := Ioo 0 1 ×ˢ Ioo 0 1
lemma Sq_open : IsOpen Sq := isOpen_Ioo.prod isOpen_Ioo
lemma Sq_meas : MeasurableSet Sq := Sq_open.measurableSet
lemma Sq_swap {z : Pl} (h : z ∈ Sq) : z.swap ∈ Sq := ⟨h.2, h.1⟩
lemma Sq_pos {z : Pl} (h : z ∈ Sq) : 0 < z.1 ∧ 0 < 1 - z.1 ∧ 0 < z.2 ∧ 0 < 1 - z.2 :=
  ⟨h.1.1, sub_pos.2 h.1.2, h.2.1, sub_pos.2 h.2.2⟩
lemma Sq_prod : volume.restrict Sq =
    (volume.restrict (Ioo (0:ℝ) 1)).prod (volume.restrict (Ioo (0:ℝ) 1)) := by
  rw [Measure.prod_restrict]; /-> ⊢ volume.restrict Sq = (volume.prod volume).restrict (Ioo 0 1 ×ˢ Ioo 0 1) -/ rfl
instance : IsFiniteMeasure (volume.restrict Sq) := by rw [Sq_prod]; /-> ⊢ IsFiniteMeasure ((volume.restrict (Ioo 0 1)).prod (volume.restrict (Ioo 0 1))) -/ infer_instance

/-- Measurable, and bounded on `s`. -/
structure Bd {X : Type} [MeasurableSpace X] (s : Set X) (f : X → ℝ) : Prop where
  meas : Measurable f
  le : ∃ C, ∀ z ∈ s, |f z| ≤ C

section
variable {X : Type} [MeasurableSpace X] {s : Set X} {f g : X → ℝ}
lemma Bd.const (c : ℝ) : Bd s (fun _ => c) := ⟨measurable_const, |c|, fun _ _ => le_rfl⟩
lemma Bd.add (hf : Bd s f) (hg : Bd s g) : Bd s (fun z => f z + g z) := by
  obtain ⟨m, C, h⟩ := hf; obtain ⟨m', D, h'⟩ := hg
  --> m : Measurable f;  C : ℝ;  h : ∀ z ∈ s, |f z| ≤ C;  m' : Measurable g;  D : ℝ
  --> h' : ∀ z ∈ s, |g z| ≤ D
  exact ⟨m.add m', C + D, fun z hz => (abs_add_le _ _).trans (add_le_add (h z hz) (h' z hz))⟩
lemma Bd.mul (hf : Bd s f) (hg : Bd s g) : Bd s (fun z => f z * g z) := by
  obtain ⟨m, C, h⟩ := hf; obtain ⟨m', D, h'⟩ := hg
  --> m : Measurable f;  C : ℝ;  h : ∀ z ∈ s, |f z| ≤ C;  m' : Measurable g;  D : ℝ
  --> h' : ∀ z ∈ s, |g z| ≤ D
  refine ⟨m.mul m', C * D, fun z hz => ?_⟩
  --> z : X;  hz : z ∈ s  ⊢ |f z * g z| ≤ C * D
  rw [abs_mul]; /-> ⊢ |f z| * |g z| ≤ C * D -/ exact mul_le_mul (h z hz) (h' z hz) (abs_nonneg _) ((abs_nonneg _).trans (h z hz))
lemma Bd.neg (hf : Bd s f) : Bd s (fun z => -f z) := by simpa using (Bd.const (-1)).mul hf
lemma Bd.sub (hf : Bd s f) (hg : Bd s g) : Bd s (fun z => f z - g z) := by
  simpa only [sub_eq_add_neg] using hf.add hg.neg
lemma Bd.div_const (hf : Bd s f) (c : ℝ) : Bd s (fun z => f z / c) := by
  simpa only [div_eq_mul_inv] using hf.mul (Bd.const c⁻¹)
lemma Bd.pow (hf : Bd s f) (n : ℕ) : Bd s (fun z => f z ^ n) := by
  induction n with
  --> ⊢ Bd s fun z => f z ^ 0
  | zero => simpa using Bd.const 1
  --> ih : Bd s fun z => f z ^ n  ⊢ Bd s fun z => f z ^ (n + 1)
  | succ n ih => simpa only [pow_succ] using ih.mul hf
lemma Bd.sum {f : ℕ → X → ℝ} (hf : ∀ i, Bd s (f i)) (n : ℕ) :
    Bd s (fun z => ∑ i ∈ Finset.range n, f i z) := by
  induction n with
  --> ⊢ Bd s fun z => ∑ i ∈ Finset.range 0, f i z
  | zero => simpa using Bd.const 0
  --> ih : Bd s fun z => ∑ i ∈ Finset.range n, f i z  ⊢ Bd s fun z => ∑ i ∈ Finset.range (n + 1), f i z
  | succ n ih => simpa only [Finset.sum_range_succ] using ih.add (hf n)
lemma Bd.comp {Y : Type} [MeasurableSpace Y] {t : Set Y} (hf : Bd s f) {p : Y → X}
    (hp : Measurable p) (h : ∀ y ∈ t, p y ∈ s) : Bd t (fun y => f (p y)) :=
  ⟨hf.meas.comp hp, hf.le.imp fun _ hC y hy => hC _ (h y hy)⟩
lemma Bd.congr (hf : Bd s f) (hg : Measurable g) (h : ∀ z ∈ s, g z = f z) : Bd s g :=
  ⟨hg, hf.le.imp fun _ hC z hz => h z hz ▸ hC z hz⟩
lemma Bd.int (hf : Bd s f) {μ : Measure X} [IsFiniteMeasure (μ.restrict s)]
    (hs : MeasurableSet s) : Integrable f (μ.restrict s) := by
  obtain ⟨m, C, h⟩ := hf
  --> m : Measurable f;  C : ℝ;  h : ∀ z ∈ s, |f z| ≤ C
  exact (integrable_const C).mono' m.aestronglyMeasurable (ae_restrict_of_forall_mem hs h)
end
lemma Bd.id : Bd (Ioo (0:ℝ) 1) (fun x => x) :=
  ⟨measurable_id, 1, fun _ h => (abs_of_pos h.1).trans_le h.2.le⟩
lemma Bd.left {f : ℝ → ℝ} (h : Bd (Ioo 0 1) f) : Bd Sq (fun z => f z.1) :=
  h.comp measurable_fst fun _ h => h.1
lemma Bd.right {f : ℝ → ℝ} (h : Bd (Ioo 0 1) f) : Bd Sq (fun z => f z.2) :=
  h.comp measurable_snd fun _ h => h.2
lemma Bd.fst : Bd Sq (fun z => z.1) := Bd.id.left
lemma Bd.snd : Bd Sq (fun z => z.2) := Bd.id.right
lemma Bd.swap {f : Pl → ℝ} (h : Bd Sq f) : Bd Sq (fun z => f z.swap) :=
  h.comp measurable_swap fun _ => Sq_swap
lemma Bd.line {f : Pl → ℝ} (h : Bd Sq f) {y : ℝ} (hy : y ∈ Ioo (0:ℝ) 1) :
    Bd (Ioo 0 1) (fun x => f (x, y)) := h.comp (by fun_prop) fun _ hx => ⟨hx, hy⟩

macro "bd" : tactic => `(tactic| repeat' with_reducible first
  | assumption | apply Bd.const | apply Bd.fst | apply Bd.snd | apply Bd.id | apply Bd.add
  | apply Bd.sub | apply Bd.mul | apply Bd.neg | apply Bd.pow | apply Bd.div_const)

def lin (a b : ℝ) : Pl →L[ℝ] ℝ :=
  a • ContinuousLinearMap.fst ℝ ℝ ℝ + b • ContinuousLinearMap.snd ℝ ℝ ℝ
@[simp] lemma lin_apply (a b : ℝ) (z : Pl) : lin a b z = a * z.1 + b * z.2 := rfl

/-- `f` is differentiable at `z`, with the partial derivatives `a` and `b`. -/
structure HasD (f : Pl → ℝ) (a b : ℝ) (z : Pl) : Prop where
  out : HasFDerivAt f (lin a b) z

section
variable {f g : Pl → ℝ} {a b c d : ℝ} {z : Pl}
lemma HasD.of {L : Pl →L[ℝ] ℝ} (h : HasFDerivAt f L z) (ha : L (1, 0) = a) (hb : L (0, 1) = b) :
    HasD f a b z := ⟨h.congr_fderiv (by ext <;> simp [ha, hb])⟩
lemma HasD.const (c : ℝ) : HasD (fun _ => c) 0 0 z := .of (hasFDerivAt_const c z) rfl rfl
lemma HasD.fst : HasD (fun z => z.1) 1 0 z := .of hasFDerivAt_fst rfl rfl
lemma HasD.snd : HasD (fun z => z.2) 0 1 z := .of hasFDerivAt_snd rfl rfl
lemma HasD.congr (h : HasD f a b z) (ha : a = c) (hb : b = d) : HasD f c d z := ha ▸ hb ▸ h
lemma HasD.add (h : HasD f a b z) (k : HasD g c d z) :
    HasD (fun z => f z + g z) (a + c) (b + d) z := .of (h.1.add k.1) (by simp) (by simp)
lemma HasD.sub (h : HasD f a b z) (k : HasD g c d z) :
    HasD (fun z => f z - g z) (a - c) (b - d) z := .of (h.1.sub k.1) (by simp) (by simp)
lemma HasD.mul (h : HasD f a b z) (k : HasD g c d z) :
    HasD (fun z => f z * g z) (f z * c + g z * a) (f z * d + g z * b) z :=
  .of (h.1.mul k.1) (by simp) (by simp)
lemma HasD.comp1 (h : HasD f a b z) {F : ℝ → ℝ} (k : HasDerivAt F c (f z)) :
    HasD (fun z => F (f z)) (c * a) (c * b) z := .of (k.comp_hasFDerivAt z h.1) (by simp) (by simp)
lemma HasD.comp2 {F : Pl → ℝ} {p q : ℝ} (h : HasD f a b z) (k : HasD g c d z)
    (H : HasD F p q (f z, g z)) : HasD (fun z => F (f z, g z)) (p * a + q * c) (p * b + q * d) z :=
  .of (HasFDerivAt.comp z (f := fun z => (f z, g z)) H.1 (h.1.prodMk k.1)) (by simp) (by simp)
lemma HasD.pow (h : HasD f a b z) (n : ℕ) :
    HasD (fun z => f z ^ n) (n * f z ^ (n - 1) * a) (n * f z ^ (n - 1) * b) z :=
  h.comp1 (hasDerivAt_pow n _)
lemma HasD.div (h : HasD f a b z) (k : HasD g c d z) (h0 : g z ≠ 0) :
    HasD (fun z => f z / g z) ((a * g z - f z * c) / g z ^ 2) ((b * g z - f z * d) / g z ^ 2) z :=
  (h.mul (k.comp1 (hasDerivAt_inv h0))).congr (by field_simp; ring) (by field_simp; /-> ⊢ -(f z * d) + g z * b = g z * b - f z * d -/ ring)
lemma HasD.swap (h : HasD f a b z.swap) : HasD (fun z => f z.swap) b a z :=
  (HasD.snd.comp2 HasD.fst h).congr (by ring) (by ring)
lemma HasD.dx (h : HasD f a b z) : HasDerivAt (fun x => f (x, z.2)) a z.1 :=
  (HasFDerivAt.comp_hasDerivAt z.1 (f := fun x => (x, z.2)) h.1
    ((hasDerivAt_id' z.1).prodMk (hasDerivAt_const z.1 z.2))).congr_deriv (by simp)
lemma HasD.unique (h : HasD f a b z) (k : HasD f c d z) : a = c ∧ b = d := by
  have e := h.1.unique k.1
  --> e : lin a b = lin c d
  exact ⟨by simpa using congr($e (1, 0)), by simpa using congr($e (0, 1))⟩
lemma HasD.near (h : HasD f a b z) {s : Set Pl} (hs : IsOpen s) (hz : z ∈ s)
    (e : ∀ z ∈ s, g z = f z) : HasD g a b z :=
  ⟨h.1.congr_of_eventuallyEq (eventually_of_mem (hs.mem_nhds hz) e)⟩
end

syntax "hd" : tactic
macro_rules | `(tactic| hd) => `(tactic| first
  | with_reducible assumption | with_reducible exact HasD.const _
  | with_reducible exact HasD.fst | with_reducible exact HasD.snd
  | ((with_reducible apply HasD.add); (focus hd); (focus hd))
  | ((with_reducible apply HasD.sub); (focus hd); (focus hd))
  | ((with_reducible apply HasD.mul); (focus hd); (focus hd))
  | ((with_reducible apply HasD.pow); (focus hd))
  | ((with_reducible apply HasD.div); (focus hd); (focus hd); (focus positivity)))

lemma det_lin (a b c d : ℝ) : ((lin a b).prod (lin c d)).det = a * d - b * c := by
  rw [ContinuousLinearMap.det, ← LinearMap.det_toMatrix (Module.Basis.finTwoProd ℝ),
    Matrix.det_fin_two]
  simp [LinearMap.toMatrix_apply]

/-- `f` is integrable on the square, with the integral `v`. -/
structure HasInt (f : Pl → ℝ) (v : ℝ) : Prop where
  int : Integrable f (volume.restrict Sq)
  eq : ∫ z in Sq, f z = v

section
variable {f g : Pl → ℝ} {v w : ℝ}
lemma HasInt.of (h : Integrable f (volume.restrict Sq)) : HasInt f (∫ z in Sq, f z) := ⟨h, rfl⟩
lemma Bd.hasInt (h : Bd Sq f) : HasInt f (∫ z in Sq, f z) := .of (h.int Sq_meas)
lemma HasInt.add (h : HasInt f v) (k : HasInt g w) : HasInt (fun z => f z + g z) (v + w) :=
  ⟨h.1.add k.1, by rw [integral_add h.1 k.1, h.2, k.2]⟩
lemma HasInt.smul (h : HasInt f v) (c : ℝ) : HasInt (fun z => c * f z) (c * v) :=
  ⟨h.1.const_mul c, by rw [integral_const_mul, h.2]⟩
lemma HasInt.le (h : HasInt f v) (k : HasInt g w) (H : ∀ z ∈ Sq, f z ≤ g z) : v ≤ w := by
  rw [← h.2, ← k.2]; /-> ⊢ ∫ (z : Pl) in Sq, f z ≤ ∫ (z : Pl) in Sq, g z -/ exact setIntegral_mono_on h.1 k.1 Sq_meas H
lemma HasInt.congr (h : HasInt f v) (H : ∀ z ∈ Sq, f z = g z) (e : v = w) : HasInt g w :=
  ⟨IntegrableOn.congr_fun h.1 H Sq_meas, by rw [← setIntegral_congr_fun Sq_meas H, h.2, e]⟩
lemma HasInt.swap (h : HasInt f v) : HasInt (fun z => f z.swap) v := by
  obtain ⟨h1, h2⟩ := h
  --> h1 : Integrable f (volume.restrict Sq);  h2 : ∫ (z : Pl) in Sq, f z = v
  rw [Sq_prod] at h1 h2
  --> h1 : Integrable f ((volume.restrict (Ioo 0 1)).prod (volume.restrict (Ioo 0 1)))
  --> h2 : ∫ (z : Pl), f z ∂(volume.restrict (Ioo 0 1)).prod (volume.restrict (Ioo 0 1)) = v
  exact ⟨Sq_prod ▸ h1.swap, by rw [Sq_prod, integral_prod_swap, h2]⟩
lemma HasInt.prod {p q : ℝ → ℝ} (hp : Integrable p (volume.restrict (Ioo 0 1)))
    (hq : Integrable q (volume.restrict (Ioo 0 1))) :
    HasInt (fun z => p z.1 * q z.2) ((∫ x in Ioo 0 1, p x) * ∫ x in Ioo 0 1, q x) :=
  ⟨Sq_prod ▸ hp.mul_prod hq, by rw [Sq_prod, integral_prod_mul]⟩
lemma HasInt.sum {f : ℕ → Pl → ℝ} {v : ℕ → ℝ} (h : ∀ i, HasInt (f i) (v i)) (n : ℕ) :
    HasInt (fun z => ∑ i ∈ Finset.range n, f i z) (∑ i ∈ Finset.range n, v i) := by
  induction n with
  --> ⊢ HasInt (fun z => ∑ i ∈ Finset.range 0, f i z) (∑ i ∈ Finset.range 0, v i)
  | zero => exact ⟨by simp, by simp⟩
  --> ih : HasInt (fun z => ∑ i ∈ Finset.range n, f i z) (∑ i ∈ Finset.range n, v i)
  --> ⊢ HasInt (fun z => ∑ i ∈ Finset.range (n + 1), f i z) (∑ i ∈ Finset.range (n + 1), v i)
  | succ n ih => simpa only [Finset.sum_range_succ] using ih.add (h n)
lemma fubini (h : Integrable f (volume.restrict Sq)) :
    ∫ z in Sq, f z = ∫ y in Ioo 0 1, ∫ x in Ioo 0 1, f (x, y) := by
  rw [Sq_prod] at h ⊢; /-> h : Integrable f ((volume.restrict (Ioo 0 1)).prod (volume.restrict (Ioo 0 1)))  ⊢ ∫ (z : Pl), f z ∂(volume.restrict (Ioo 0 1)).prod (volume.restrict (Ioo 0 1)) = … -/ exact integral_prod_symm f h
lemma int_of_le (hg : Integrable g (volume.restrict Sq)) (hf : Measurable f)
    (h : ∀ z ∈ Sq, |f z| ≤ g z) : Integrable f (volume.restrict Sq) :=
  hg.mono' hf.aestronglyMeasurable (ae_restrict_of_forall_mem Sq_meas h)
lemma Bd.mul_int (hf : Bd Sq f) (hg : Integrable g (volume.restrict Sq)) :
    Integrable (fun z => f z * g z) (volume.restrict Sq) := by
  obtain ⟨m, C, h⟩ := hf
  --> m : Measurable f;  C : ℝ;  h : ∀ z ∈ Sq, |f z| ≤ C
  exact hg.bdd_mul m.aestronglyMeasurable (ae_restrict_of_forall_mem Sq_meas h)
lemma Bd.over (hf : Bd Sq f) : Integrable (fun z => f z / (z.1 + z.2)) (volume.restrict Sq) := by
  have h : IntegrableOn (fun x : ℝ => x ^ (-(1 / 2) : ℝ)) (Ioo 0 1) :=
    (intervalIntegral.integrableOn_Ioo_rpow_iff one_pos).2 (by norm_num)
  refine hf.mul_int (int_of_le (HasInt.prod h h).1 (by fun_prop) fun z hz => ?_)
  --> z : Pl;  hz : z ∈ Sq  ⊢ |(z.1 + z.2)⁻¹| ≤ z.1 ^ (-(1 / 2)) * z.2 ^ (-(1 / 2))
  obtain ⟨hx, -, hy, -⟩ := Sq_pos hz
  --> hx : 0 < z.1;  hy : 0 < z.2
  rw [abs_of_pos (by positivity), Real.rpow_neg hx.le, Real.rpow_neg hy.le, ← mul_inv,
    ← Real.sqrt_eq_rpow, ← Real.sqrt_eq_rpow]
  --> ⊢ (z.1 + z.2)⁻¹ ≤ (√z.1 * √z.2)⁻¹
  refine inv_anti₀ (by positivity) ?_
  --> ⊢ √z.1 * √z.2 ≤ z.1 + z.2
  nlinarith [Real.sq_sqrt hx.le, Real.sq_sqrt hy.le, sq_nonneg (√z.1 - √z.2)]
end

/-- A bounded function with finite energy in the first direction. -/
structure AX (f fx : Pl → ℝ) : Prop where
  bdd : Bd Sq f
  meas : Measurable fx
  der : ∀ z ∈ Sq, HasDerivAt (fun x => f (x, z.2)) (fx z) z.1
  en : Integrable (fun z : Pl => z.1 * (1 - z.1) * fx z ^ 2) (volume.restrict Sq)

/-- The admissible functions, with their partial derivatives. -/
structure Adm (f fx fy : Pl → ℝ) : Prop where
  x : AX f fx
  y : AX (fun z => f z.swap) (fun z => fy z.swap)

section
variable {f fx fy g gx gy : Pl → ℝ}
lemma AX.comb (h : AX f fx) (k : AX g gx) {p q : Pl → ℝ} (hp : Bd Sq p) (hq : Bd Sq q) :
    Integrable (fun z : Pl => z.1 * (1 - z.1) * (p z * fx z + q z * gx z) ^ 2)
      (volume.restrict Sq) := by
  have := h.meas; have := k.meas; have := hp.meas; have := hq.meas
  --> this✝² : Measurable fx;  this✝¹ : Measurable gx;  this✝ : Measurable p;  this : Measurable q
  refine int_of_le ((((hp.pow 2).mul_int h.en).add ((hq.pow 2).mul_int k.en)).const_mul 2)
    (by fun_prop) fun z hz => ?_
  --> z : Pl;  hz : z ∈ Sq
  --> ⊢ |…| ≤ 2 * ((fun z => p z ^ 2 * (z.1 * (1 - z.1) * fx z ^ 2)) + fun z => q z ^ 2 * (z.1 * (1 - z.1) * gx z ^ 2)) z
  obtain ⟨hx, hx', -⟩ := Sq_pos hz
  --> hx : 0 < z.1;  hx' : 0 < 1 - z.1
  rw [abs_of_nonneg (by positivity), Pi.add_apply]
  --> ⊢ z.1 * (1 - z.1) * (p z * fx z + q z * gx z) ^ 2 ≤ 2 * (p z ^ 2 * (z.1 * (1 - z.1) * fx z ^ 2) + q z ^ 2 * (z.1 * (1 - z.1) * gx z ^ 2))
  have : 0 ≤ z.1 * (1 - z.1) * (p z * fx z - q z * gx z) ^ 2 := by positivity
  linarith
lemma AX.mul (h : AX f fx) (k : AX g gx) :
    AX (fun z => f z * g z) (fun z => g z * fx z + f z * gx z) :=
  ⟨h.bdd.mul k.bdd, (k.bdd.meas.mul h.meas).add (h.bdd.meas.mul k.meas),
    fun z hz => ((h.der z hz).mul (k.der z hz)).congr_deriv (by simp only [Prod.mk.eta]; /-> ⊢ fx z * g z + f z * gx z = g z * fx z + f z * gx z -/ ring),
    h.comb k k.bdd h.bdd⟩
lemma AX.add (h : AX f fx) (k : AX g gx) (c : ℝ) :
    AX (fun z => f z + c * g z) (fun z => fx z + c * gx z) :=
  ⟨h.bdd.add ((Bd.const c).mul k.bdd), h.meas.add (k.meas.const_mul c),
    fun z hz => (h.der z hz).add ((k.der z hz).const_mul c),
    by simpa using h.comb k (Bd.const 1) (Bd.const c)⟩
lemma Adm.add (h : Adm f fx fy) (k : Adm g gx gy) (c : ℝ) :
    Adm (fun z => f z + c * g z) (fun z => fx z + c * gx z) (fun z => fy z + c * gy z) :=
  ⟨h.x.add k.x c, h.y.add k.y c⟩
lemma Adm.of (hb : Bd Sq f) (mx : Measurable fx) (my : Measurable fy)
    (h : ∀ z ∈ Sq, HasD f (fx z) (fy z) z) (hg : Integrable g (volume.restrict Sq))
    (le : ∀ z ∈ Sq, z.1 * (1 - z.1) * fx z ^ 2 + z.2 * (1 - z.2) * fy z ^ 2 ≤ g z) :
    Adm f fx fy := by
  have k : ∀ z ∈ Sq, |z.1 * (1 - z.1) * fx z ^ 2| ≤ g z ∧ |z.2 * (1 - z.2) * fy z ^ 2| ≤ g z := by
    intro z hz
    --> z : Pl;  hz : z ∈ Sq
    obtain ⟨_, _, _, _⟩ := Sq_pos hz
    --> left✝² : 0 < z.1;  left✝¹ : 0 < 1 - z.1;  left✝ : 0 < z.2;  right✝ : 0 < 1 - z.2
    have a : 0 ≤ z.1 * (1 - z.1) * fx z ^ 2 := by positivity
    have b : 0 ≤ z.2 * (1 - z.2) * fy z ^ 2 := by positivity
    rw [abs_of_nonneg a, abs_of_nonneg b]; /-> ⊢ z.1 * (1 - z.1) * fx z ^ 2 ≤ g z ∧ z.2 * (1 - z.2) * fy z ^ 2 ≤ g z -/ constructor <;> linarith [le z hz]
  exact ⟨⟨hb, mx, fun z hz => (h z hz).dx, int_of_le hg (by fun_prop) fun z hz => (k z hz).1⟩,
    hb.swap, by fun_prop, fun z hz => (h _ (Sq_swap hz)).swap.dx,
    int_of_le (HasInt.of hg).swap.1 (by fun_prop) fun z hz => (k _ (Sq_swap hz)).2⟩
end

/-! The energy on the square, for `arm = α / β` and `g = 2 α q`. -/
def px (α β x : ℝ) : ℝ := x * (1 - x) * (β + α * x)
def px' (α β x : ℝ) : ℝ := β + 2 * (α - β) * x - 3 * α * x ^ 2
def Sm (α β : ℝ) (z : Pl) : ℝ := α * z.1 + β * z.2
def wq (α β : ℝ) (z : Pl) : ℝ := 1 - 2 * (z.1 / Sm α β z) * (z.2 / Sm α β z) *
  (3 * α * β + α * β * z.1 * z.2 + (α - β) * (α * z.1 - β * z.2))
def dens (α β g : ℝ) (z : Pl) (f fx fy : ℝ) : ℝ :=
  px α β z.1 * fx ^ 2 + px β α z.2 * fy ^ 2 + (Sm α β z + g * wq α β z) * f ^ 2
def Q (α β g : ℝ) (f fx fy : Pl → ℝ) : ℝ := ∫ z in Sq, dens α β g z (f z) (fx z) (fy z)

section
variable {α β : ℝ} {z : Pl} {f fx fy : Pl → ℝ}
lemma Sm_swap : Sm β α z.swap = Sm α β z := add_comm _ _
lemma wq_swap : wq β α z.swap = wq α β z := by
  simp only [wq, Sm_swap, Prod.fst_swap, Prod.snd_swap]; /-> ⊢ 1 - 2 * (z.2 / Sm α β z) * (z.1 / Sm α β z) * (3 * β * α + β * α * z.2 * z.1 + (β - α) * (β * z.2 - α * z.1)) = 1 - 2 * (z.1 / Sm α β z) * (z.2 / Sm α β z) * (3 * α * β + α * β * z.1 * z.2 + (α - β) * (α * z.1 - β * z.2)) -/ ring
lemma Sm_pos (ha : 0 < α) (hb : 0 < β) (hz : z ∈ Sq) : 0 < Sm α β z :=
  add_pos (mul_pos ha hz.1.1) (mul_pos hb hz.2.1)
lemma px_pos (ha : 0 < α) (hb : 0 < β) {x : ℝ} (hx : x ∈ Ioo (0:ℝ) 1) : 0 < px α β x :=
  mul_pos (mul_pos hx.1 (sub_pos.2 hx.2)) (add_pos hb (mul_pos ha hx.1))
lemma bd_xS (ha : 0 < α) (hb : 0 < β) : Bd Sq (fun z => z.1 / Sm α β z) := by
  refine ⟨by unfold Sm; fun_prop, 1 / α, fun z hz => ?_⟩
  --> z : Pl;  hz : z ∈ Sq  ⊢ |z.1 / Sm α β z| ≤ 1 / α
  rw [abs_of_pos (div_pos hz.1.1 (Sm_pos ha hb hz)), div_le_div_iff₀ (Sm_pos ha hb hz) ha, Sm]
  --> ⊢ z.1 * α ≤ 1 * (α * z.1 + β * z.2)
  linarith [mul_pos hb hz.2.1]
lemma bd_yS (ha : 0 < α) (hb : 0 < β) : Bd Sq (fun z => z.2 / Sm α β z) := by
  simpa only [Sm_swap, Prod.fst_swap] using (bd_xS hb ha).swap
lemma bd_Sm : Bd Sq (Sm α β) := by unfold Sm; /-> ⊢ Bd Sq fun z => α * z.1 + β * z.2 -/ bd
lemma bd_pot (ha : 0 < α) (hb : 0 < β) (g : ℝ) : Bd Sq (fun z => Sm α β z + g * wq α β z) := by
  have := bd_xS ha hb; have := bd_yS ha hb; have := @bd_Sm α β
  --> this✝¹ : Bd Sq fun z => z.1 / Sm α β z;  this✝ : Bd Sq fun z => z.2 / Sm α β z;  this : Bd Sq (Sm α β)
  unfold wq; /-> ⊢ Bd Sq fun z => Sm α β z + g * (1 - 2 * (z.1 / Sm α β z) * (z.2 / Sm α β z) * (3 * α * β + α * β * z.1 * z.2 + (α - β) * (α * z.1 - β * z.2))) -/ bd
lemma AX.kin (h : AX f fx) (α β : ℝ) :
    Integrable (fun z : Pl => px α β z.1 * fx z ^ 2) (volume.restrict Sq) := by
  have : Bd Sq (fun z => β + α * z.1) := by bd
  convert this.mul_int h.en using 2; unfold px; /-> x✝ : Pl  ⊢ x✝.1 * (1 - x✝.1) * (β + α * x✝.1) * fx x✝ ^ 2 = (β + α * x✝.1) * (x✝.1 * (1 - x✝.1) * fx x✝ ^ 2) -/ ring
lemma Adm.hasInt (h : Adm f fx fy) (ha : 0 < α) (hb : 0 < β) (g : ℝ) :
    HasInt (fun z => dens α β g z (f z) (fx z) (fy z)) (Q α β g f fx fy) :=
  .of (((h.x.kin α β).add (HasInt.of (h.y.kin β α)).swap.1).add
    (((bd_pot ha hb g).mul (h.x.bdd.pow 2)).int Sq_meas))
lemma Q_scale {a : ℝ} (ha : 0 < a) (hb : 0 < β) (g : ℝ) :
    Q (a * β) β (g * β) f fx fy = β * Q a 1 g f fx fy := by
  rw [Q, Q, ← integral_const_mul]
  --> ⊢ ∫ (z : Pl) in Sq, dens (a * β) β (g * β) z (f z) (fx z) (fy z) = ∫ (a_1 : Pl) in Sq, β * dens a 1 g a_1 (f a_1) (fx a_1) (fy a_1)
  refine setIntegral_congr_fun Sq_meas fun z hz => ?_
  --> z : Pl;  hz : z ∈ Sq
  --> ⊢ dens (a * β) β (g * β) z (f z) (fx z) (fy z) = β * dens a 1 g z (f z) (fx z) (fy z)
  obtain ⟨_, -, _, -⟩ := Sq_pos hz
  --> left✝¹ : 0 < z.1;  left✝ : 0 < z.2
  simp only [dens, px, wq, Sm]; field_simp

/-- A function that vanishes like `x (1 - x)` is continuous up to the ends. -/
lemma edge {H : ℝ → ℝ} (hb : Bd (Ioo 0 1) H) (hc : ∀ x ∈ Ioo (0:ℝ) 1, ContinuousAt H x) :
    ContinuousOn (fun x => x * (1 - x) * H x) (Icc 0 1) := by
  obtain ⟨-, C, hC⟩ := hb
  --> C : ℝ;  hC : ∀ z ∈ Ioo 0 1, |H z| ≤ C
  have zero : ∀ x ∈ Icc (0:ℝ) 1, x ∉ Ioo (0:ℝ) 1 → x * (1 - x) = 0 := by
    intro x hx h
    --> x : ℝ;  hx : x ∈ Icc 0 1;  h : x ∉ Ioo 0 1
    rcases eq_endpoints_or_mem_Ioo_of_mem_Icc hx with rfl | rfl | h' <;> first | exact (h h').elim | simp
  intro x hx
  --> x : ℝ;  hx : x ∈ Icc 0 1  ⊢ ContinuousWithinAt (fun x => x * (1 - x) * H x) (Icc 0 1) x
  by_cases h : x ∈ Ioo (0:ℝ) 1
  --> h : x ∈ Ioo 0 1
  · have := hc x h; /-> this : ContinuousAt H x -/ exact ContinuousAt.continuousWithinAt (by fun_prop)
  --> h : x ∉ Ioo 0 1
  have t : ContinuousWithinAt (fun x : ℝ => |x * (1 - x)| * C) (Icc 0 1) x := by fun_prop
  simp only [ContinuousWithinAt, zero x hx h, abs_zero, zero_mul] at t ⊢
  --> t : Tendsto (fun x => |x * (1 - x)| * C) (𝓝[Icc 0 1] x) (𝓝 0)
  --> ⊢ Tendsto (fun x => x * (1 - x) * H x) (𝓝[Icc 0 1] x) (𝓝 0)
  refine squeeze_zero_norm' (eventually_nhdsWithin_of_forall fun y hy => ?_) t
  --> y : ℝ;  hy : y ∈ Icc 0 1  ⊢ ‖y * (1 - y) * H y‖ ≤ |y * (1 - y)| * C
  by_cases k : y ∈ Ioo (0:ℝ) 1
  --> k : y ∈ Ioo 0 1
  · rw [Real.norm_eq_abs, abs_mul]; gcongr; /-> ⊢ |H y| ≤ C -/ exact hC y k
  --> k : y ∉ Ioo 0 1
  · simp only [zero y hy k]; /-> ⊢ ‖0 * H y‖ ≤ |0| * C -/ simp

/-- Integration by parts in the first direction. -/
lemma AX.flux (h : AX f fx) {A D : Pl → ℝ} (mA : Measurable A)
    (hA : Bd Sq (fun z => (z.1 + z.2) * A z)) (hD : Bd Sq (fun z => (z.1 + z.2) * D z))
    (hc : ∀ z ∈ Sq, ContinuousAt (fun x => A (x, z.2)) z.1)
    (der : ∀ z ∈ Sq, z.1 ≠ z.2 → HasDerivAt (fun x => x * (1 - x) * A (x, z.2)) (D z) z.1) :
    HasInt (fun z => D z * f z + z.1 * (1 - z.1) * A z * fx z) 0 := by
  have i1 : IntegrableOn (fun z => D z * f z) Sq :=
    IntegrableOn.congr_fun (hD.mul h.bdd).over (fun z hz => by
      --> z : Pl;  hz : z ∈ Sq  ⊢ (z.1 + z.2) * D z * f z / (z.1 + z.2) = D z * f z
      obtain ⟨_, -, _, -⟩ := Sq_pos hz; field_simp) Sq_meas
  have := h.meas
  --> this : Measurable fx
  have i2 : IntegrableOn (fun z : Pl => z.1 * (1 - z.1) * A z * fx z) Sq := by
    refine int_of_le ((hA.pow 2).over.add h.en) (by fun_prop) fun z hz => ?_
    --> z : Pl;  hz : z ∈ Sq
    --> ⊢ |z.1 * (1 - z.1) * A z * fx z| ≤ ((fun z => ((z.1 + z.2) * A z) ^ 2 / (z.1 + z.2)) + fun z => z.1 * (1 - z.1) * fx z ^ 2) z
    obtain ⟨_, _, _, -⟩ := Sq_pos hz
    --> left✝² : 0 < z.1;  left✝¹ : 0 < 1 - z.1;  left✝ : 0 < z.2
    have e : ((z.1 + z.2) * A z) ^ 2 / (z.1 + z.2) = (z.1 + z.2) * A z ^ 2 := by field_simp
    have p (c : ℝ) : 0 ≤ z.1 * (1 - z.1) * ((A z + c * fx z) ^ 2 + A z ^ 2 + fx z ^ 2) +
      2 * (z.1 ^ 2 + z.2) * A z ^ 2 := by positivity
    rw [Pi.add_apply, e, abs_le]; /-> ⊢ -((z.1 + z.2) * A z ^ 2 + z.1 * (1 - z.1) * fx z ^ 2) ≤ z.1 * (1 - z.1) * A z * fx z ∧ z.1 * (1 - z.1) * A z * fx z ≤ (z.1 + z.2) * A z ^ 2 + z.1 * (1 - z.1) * fx z ^ 2 -/ constructor <;> linarith [p 1, p (-1)]
  have i : Integrable (fun z => D z * f z + z.1 * (1 - z.1) * A z * fx z) (volume.restrict Sq) :=
    i1.add i2
  refine ⟨i, ?_⟩
  --> ⊢ ∫ (z : Pl) in Sq, D z * f z + z.1 * (1 - z.1) * A z * fx z = 0
  rw [fubini i]; rw [Sq_prod] at i
  --> i : Integrable … ((volume.restrict (Ioo 0 1)).prod (volume.restrict (Ioo 0 1)))
  --> ⊢ ∫ (y : ℝ) (x : ℝ) in Ioo 0 1, D (x, y) * f (x, y) + (x, y).1 * (1 - (x, y).1) * A (x, y) * fx (x, y) = 0
  refine integral_eq_zero_of_ae ?_
  --> ⊢ (fun y => ∫ (x : ℝ) in Ioo 0 1, …) =ᵐ[volume.restrict (Ioo 0 1)] 0
  filter_upwards [i.prod_left_ae, ae_restrict_mem measurableSet_Ioo] with y iy hy
  --> y : ℝ
  --> iy : Integrable (fun x => D (x, y) * f (x, y) + x * (1 - x) * A (x, y) * fx (x, y)) (volume.restrict (Ioo 0 1))
  --> hy : y ∈ Ioo 0 1
  --> ⊢ ∫ (x : ℝ) in Ioo 0 1, D (x, y) * f (x, y) + x * (1 - x) * A (x, y) * fx (x, y) = 0 y
  have bA : Bd (Ioo 0 1) (fun x => A (x, y)) := by
    obtain ⟨C, hC⟩ := hA.le
    --> C : ℝ;  hC : ∀ z ∈ Sq, |(z.1 + z.2) * A z| ≤ C
    refine ⟨by fun_prop, C / y, fun x hx => ?_⟩
    --> x : ℝ;  hx : x ∈ Ioo 0 1  ⊢ |A (x, y)| ≤ C / y
    have := hC (x, y) ⟨hx, hy⟩
    --> this : |((x, y).1 + (x, y).2) * A (x, y)| ≤ C
    rw [abs_mul, abs_of_pos (add_pos hx.1 hy.1)] at this
    --> this : (x + y) * |A (x, y)| ≤ C
    rw [le_div_iff₀ hy.1]; /-> ⊢ |A (x, y)| * y ≤ C -/ nlinarith [abs_nonneg (A (x, y)), hx.1]
  have c := edge (bA.mul (h.bdd.line hy))
    fun x hx => (hc (x, y) ⟨hx, hy⟩).mul (h.der (x, y) ⟨hx, hy⟩).continuousAt
  --> c : ContinuousOn (fun x => x * (1 - x) * (A (x, y) * f (x, y))) (Icc 0 1)
  have := integral_eq_of_hasDerivAt_off_countable_of_le _ _ zero_le_one (countable_singleton y) c
    (fun x hx => by
      --> x : ℝ;  hx : x ∈ Ioo 0 1 \ {y}
      --> ⊢ HasDerivAt (fun x => x * (1 - x) * (A (x, y) * f (x, y))) (D (x, y) * f (x, y) + x * (1 - x) * A (x, y) * fx (x, y)) x
      simpa only [mul_assoc] using (der (x, y) ⟨hx.1, hy⟩ hx.2).fun_mul (h.der (x, y) ⟨hx.1, hy⟩))
    ((intervalIntegrable_iff_integrableOn_Ioo_of_le zero_le_one).2 iy)
  --> this : ∫ (x : ℝ) in 0..1, D (x, y) * f (x, y) + x * (1 - x) * A (x, y) * fx (x, y) = 1 * (1 - 1) * (A (1, y) * f (1, y)) - 0 * (1 - 0) * (A (0, y) * f (0, y))
  rw [intervalIntegral.integral_of_le zero_le_one, integral_Ioc_eq_integral_Ioo] at this
  --> this : ∫ (t : ℝ) in Ioo 0 1, D (t, y) * f (t, y) + t * (1 - t) * A (t, y) * fx (t, y) ∂volume = …
  simpa using this

lemma AX.rat (h : AX f fx) (ha : 0 < α) (hb : 0 < β) (N N' : Pl → ℝ) (bN : Bd Sq N)
    (bN' : Bd Sq N') (der : ∀ z, ∃ b, HasD N (N' z) b z) :
    HasInt (fun z => ((px' α β z.1 * N z + px α β z.1 * N' z) / Sm α β z -
      α * px α β z.1 * N z / Sm α β z ^ 2) * f z ^ 2 +
      2 * px α β z.1 * N z / Sm α β z * f z * fx z) 0 := by
  have := bd_xS ha hb; have := bd_yS ha hb; have := bN.meas; have := bN'.meas
  --> this✝² : Bd Sq fun z => z.1 / Sm α β z;  this✝¹ : Bd Sq fun z => z.2 / Sm α β z;  this✝ : Measurable N
  --> this : Measurable N'
  refine ((h.mul h).flux (A := fun z => (β + α * z.1) * N z / Sm α β z)
    (D := fun z => (px' α β z.1 * N z + px α β z.1 * N' z) / Sm α β z -
      α * px α β z.1 * N z / Sm α β z ^ 2) (by unfold Sm; fun_prop) ?_ ?_ ?_ ?_).congr
    (fun z _ => by simp only [px]; ring) rfl
  --> ⊢ Bd Sq fun z => (z.1 + z.2) * ((β + α * z.1) * N z / Sm α β z)
  · have : Bd Sq (fun z => (z.1 / Sm α β z + z.2 / Sm α β z) * (β + α * z.1) * N z) := by bd
    convert this using 2; /-> x✝ : Pl  ⊢ (x✝.1 + x✝.2) * ((β + α * x✝.1) * N x✝ / Sm α β x✝) = (x✝.1 / Sm α β x✝ + x✝.2 / Sm α β x✝) * (β + α * x✝.1) * N x✝ -/ ring
  --> ⊢ Bd Sq fun z => (z.1 + z.2) * …
  · have : Bd Sq (fun z => (z.1 / Sm α β z + z.2 / Sm α β z) * (px' α β z.1 * N z +
        px α β z.1 * N' z - α * (z.1 / Sm α β z) * (1 - z.1) * (β + α * z.1) * N z)) := by
      unfold px px'; /-> ⊢ Bd Sq fun z => (z.1 / Sm α β z + z.2 / Sm α β z) * ((β + 2 * (α - β) * z.1 - 3 * α * z.1 ^ 2) * N z + z.1 * (1 - z.1) * (β + α * z.1) * N' z - …) -/ bd
    convert this using 1; ext z; unfold px; /-> z : Pl  ⊢ (z.1 + z.2) * ((px' α β z.1 * N z + z.1 * (1 - z.1) * (β + α * z.1) * N' z) / Sm α β z - α * (z.1 * (1 - z.1) * (β + α * z.1)) * N z / Sm α β z ^ 2) = (z.1 / Sm α β z + z.2 / Sm α β z) * (px' α β z.1 * N z + z.1 * (1 - z.1) * (β + α * z.1) * N' z - α * (z.1 / Sm α β z) * (1 - z.1) * (β + α * z.1) * N z) -/ ring
  --> ⊢ ∀ z ∈ Sq, ContinuousAt (fun x => (β + α * (x, z.2).1) * N (x, z.2) / Sm α β (x, z.2)) z.1
  · intro z hz
    --> z : Pl;  hz : z ∈ Sq
    obtain ⟨b, d⟩ := der z
    --> b : ℝ;  d : HasD N (N' z) b z
    have := d.dx.continuousAt
    --> this : ContinuousAt (fun x => N (x, z.2)) z.1
    exact ContinuousAt.div (ContinuousAt.mul (by fun_prop) this) (by unfold Sm; fun_prop) (Sm_pos ha hb hz).ne'
  --> ⊢ ∀ z ∈ Sq, z.1 ≠ z.2 → HasDerivAt (fun x => x * (1 - x) * ((β + α * (x, z.2).1) * N (x, z.2) / Sm α β (x, z.2))) … z.1
  · intro z hz _
    --> z : Pl;  hz : z ∈ Sq;  a✝ : z.1 ≠ z.2
    obtain ⟨b, d⟩ := der z
    --> b : ℝ;  d : HasD N (N' z) b z
    obtain ⟨_, -, _, -⟩ := Sq_pos hz
    --> left✝¹ : 0 < z.1;  left✝ : 0 < z.2
    apply HasD.dx (f := fun z => z.1 * (1 - z.1) * ((β + α * z.1) * N z / (α * z.1 + β * z.2)))
    --> ⊢ HasD (fun z => z.1 * (1 - z.1) * ((β + α * z.1) * N z / (α * z.1 + β * z.2))) … ?m.1059 z
    apply HasD.congr (hb := rfl)
    --> ⊢ HasD (fun z => z.1 * (1 - z.1) * ((β + α * z.1) * N z / (α * z.1 + β * z.2))) ?m.1063 ?m.1059 z
    · hd
    --> ⊢ z.1 * (1 - z.1) * ((((β + α * z.1) * N' z + N z * (0 + (α * 1 + z.1 * 0))) * (α * z.1 + β * z.2) - (β + α * z.1) * N z * (α * 1 + z.1 * 0 + (β * 0 + z.2 * 0))) / (α * z.1 + β * z.2) ^ 2) + (β + α * z.1) * N z / (α * z.1 + β * z.2) * (z.1 * (0 - 1) + (1 - z.1) * 1) = … - α * px α β z.1 * N z / Sm α β z ^ 2
    · simp only [px, px', Sm]; field_simp; /-> ⊢ z.1 * (1 - z.1) * (((β + z.1 * α) * N' z + N z * (0 + (α + z.1 * 0))) * (z.1 * α + β * z.2) - (β + z.1 * α) * N z * (α + z.1 * 0 + 0 * (β + z.2))) + (β + z.1 * α) * N z * (z.1 * α + β * z.2) * (z.1 * (0 - 1) + (1 - z.1)) = (z.1 * α + β * z.2) * (N z * (β + z.1 * 2 * (α - β) - z.1 ^ 2 * α * 3) + z.1 * (1 - z.1) * (β + z.1 * α) * N' z) - z.1 * (1 - z.1) * α * (β + z.1 * α) * N z -/ ring

/-- The energy density of `Sm * f`, which differs from `dens` by a divergence. -/
def dens' (a g : ℝ) (z : Pl) (f fx fy : ℝ) : ℝ :=
  px a 1 z.1 * (fx + a * f / Sm a 1 z) ^ 2 + px 1 a z.2 * (fy + f / Sm a 1 z) ^ 2 +
    g * wq a 1 z * f ^ 2

lemma Adm.conformal (h : Adm f fx fy) {a : ℝ} (ha : 0 < a) (g : ℝ) :
    HasInt (fun z => dens' a g z (f z) (fx z) (fy z)) (Q a 1 g f fx fy) := by
  have X := h.x.rat ha one_pos (fun _ => 1) (fun _ => 0) (.const _) (.const _) fun _ => ⟨_, .const _⟩
  --> X : HasInt (fun z => ((px' a 1 z.1 * 1 + px a 1 z.1 * 0) / Sm a 1 z - a * px a 1 z.1 * 1 / Sm a 1 z ^ 2) * f z ^ 2 + 2 * px a 1 z.1 * 1 / Sm a 1 z * f z * fx z) 0
  have Y := h.y.rat one_pos ha (fun _ => 1) (fun _ => 0) (.const _) (.const _) fun _ => ⟨_, .const _⟩
  --> Y : HasInt (fun z => ((px' 1 a z.1 * 1 + px 1 a z.1 * 0) / Sm 1 a z - 1 * px 1 a z.1 * 1 / Sm 1 a z ^ 2) * f (Prod.swap z) ^ 2 + 2 * px 1 a z.1 * 1 / Sm 1 a z * f (Prod.swap z) * fy (Prod.swap z)) 0
  refine (((h.hasInt ha one_pos g).add (X.smul a)).add Y.swap).congr (fun z hz => ?_) (by simp)
  --> z : Pl;  hz : z ∈ Sq  ⊢ (long)
  have := Sm_pos ha one_pos hz
  --> this : 0 < Sm a 1 z  ⊢ (long)
  simp only [dens, dens', Sm_swap, Prod.swap_swap, Prod.fst_swap]
  field_simp
  simp only [px, px', Sm]; ring
end

end
end Quad

/-! ## A crude spectral gap, and Temple's inequality -/
namespace Quad
open Set Filter Topology
noncomputable section

lemma int01 (f : ℝ → ℝ) : ∫ x in (0:ℝ)..1, f x = ∫ x in Ioo 0 1, f x := by
  rw [intervalIntegral.integral_of_le zero_le_one, integral_Ioc_eq_integral_Ioo]

lemma poincare0 {k : ℝ} (hk : 0 ≤ k) {f f' : ℝ → ℝ} (hb : Bd (Ioo 0 1) f)
    (der : ∀ x ∈ Ioo (0:ℝ) 1, HasDerivAt f (f' x) x) {φ : ℝ → ℝ} (hφ : IntegrableOn φ (Ioo 0 1))
    (le : ∀ x ∈ Ioo (0:ℝ) 1, x * (1 - x) * (1 + k * x) ^ 2 / (2 * (1 + k)) * f' x ^ 2 ≤ φ x)
    (h0 : ∫ x in Ioo 0 1, f x = 0) : ∫ x in Ioo 0 1, f x ^ 2 ≤ ∫ x in Ioo 0 1, φ x := by
  have fi : IntegrableOn f (Ioo 0 1) := hb.int measurableSet_Ioo
  have gi := fi.integrable_indicator measurableSet_Ioo
  --> gi : Integrable ((Ioo 0 1).indicator f) volume
  obtain ⟨F, cF, dF, C, bF⟩ : ∃ F : ℝ → ℝ, Continuous F ∧ (∀ x ∈ Ioo (0:ℝ) 1, HasDerivAt F (f x) x) ∧
      ∃ C, ∀ x ∈ Ioo (0:ℝ) 1, |F x| ≤ C * (x * (1 - x)) := by
    refine ⟨fun x => ∫ t in 0..x, (Ioo 0 1).indicator f t, gi.continuous_primitive 0, ?_, ?_⟩
    --> ⊢ ∀ x ∈ Ioo 0 1, HasDerivAt (fun x => ∫ (t : ℝ) in 0..x, (Ioo 0 1).indicator f t) (f x) x
    · intro x hx
      --> x : ℝ;  hx : x ∈ Ioo 0 1
      have c : ContinuousAt ((Ioo 0 1).indicator f) x := (der x hx).continuousAt.congr
        (eventually_of_mem (isOpen_Ioo.mem_nhds hx) fun y hy => (indicator_of_mem hy f).symm)
      simpa only [indicator_of_mem hx] using intervalIntegral.integral_hasDerivAt_right
        (a := 0) gi.intervalIntegrable gi.1.stronglyMeasurableAtFilter c
    --> ⊢ ∃ C, ∀ x ∈ Ioo 0 1, |(fun x => ∫ (t : ℝ) in 0..x, (Ioo 0 1).indicator f t) x| ≤ C * (x * (1 - x))
    obtain ⟨C, hC⟩ := hb.le
    --> C : ℝ;  hC : ∀ z ∈ Ioo 0 1, |f z| ≤ C
    have b (t : ℝ) : ‖(Ioo 0 1).indicator f t‖ ≤ |C| := by
      by_cases h : t ∈ Ioo (0:ℝ) 1
      --> h : t ∈ Ioo 0 1
      · rw [indicator_of_mem h]; /-> ⊢ ‖f t‖ ≤ |C| -/ exact (hC t h).trans (le_abs_self C)
      --> h : t ∉ Ioo 0 1
      · rw [indicator_of_notMem h]; /-> ⊢ ‖0‖ ≤ |C| -/ simp
    refine ⟨2 * |C|, fun x hx => ?_⟩
    --> x : ℝ;  hx : x ∈ Ioo 0 1
    --> ⊢ |(fun x => ∫ (t : ℝ) in 0..x, (Ioo 0 1).indicator f t) x| ≤ 2 * |C| * (x * (1 - x))
    have b0 := intervalIntegral.norm_integral_le_of_norm_le_const (a := 0) (b := x) fun t _ => b t
    --> b0 : ‖∫ (x : ℝ) in 0..x, (Ioo 0 1).indicator f x‖ ≤ |C| * |x - 0|
    have b1 := intervalIntegral.norm_integral_le_of_norm_le_const (a := x) (b := 1) fun t _ => b t
    --> b1 : ‖∫ (x : ℝ) in x..1, (Ioo 0 1).indicator f x‖ ≤ |C| * |1 - x|
    rw [← intervalIntegral.integral_interval_sub_left (a := 0) gi.intervalIntegrable
      gi.intervalIntegrable, int01, setIntegral_indicator measurableSet_Ioo, inter_self, h0,
      zero_sub, norm_neg, abs_of_pos (sub_pos.2 hx.2)] at b1
    --> b1 : ‖∫ (x : ℝ) in 0..x, (Ioo 0 1).indicator f x‖ ≤ |C| * (1 - x)
    rw [sub_zero, abs_of_pos hx.1] at b0
    --> b0 : ‖∫ (x : ℝ) in 0..x, (Ioo 0 1).indicator f x‖ ≤ |C| * x
    rw [Real.norm_eq_abs] at b0 b1
    --> b0 : |∫ (x : ℝ) in 0..x, (Ioo 0 1).indicator f x| ≤ |C| * x
    --> b1 : |∫ (x : ℝ) in 0..x, (Ioo 0 1).indicator f x| ≤ |C| * (1 - x)
    nlinarith [mul_le_mul_of_nonneg_left b1 hx.1.le, mul_le_mul_of_nonneg_left b0 (sub_pos.2 hx.2).le]
  have bH : Bd (Ioo 0 1) (fun x => F x / (x * (1 - x))) := ⟨by fun_prop, C, fun x hx => by
    --> x : ℝ;  hx : x ∈ Ioo 0 1  ⊢ |F x / (x * (1 - x))| ≤ C
    have p := mul_pos hx.1 (sub_pos.2 hx.2)
    --> p : 0 < x * (1 - x)
    rw [abs_div, abs_of_pos p, div_le_iff₀ p]; /-> ⊢ |F x| ≤ C * (x * (1 - x)) -/ exact bF x hx⟩
  have bk : Bd (Ioo 0 1) (fun x => k / (1 + k * x)) := ⟨by fun_prop, k, fun x hx => by
    --> x : ℝ;  hx : x ∈ Ioo 0 1  ⊢ |k / (1 + k * x)| ≤ k
    have := hx.1
    --> this : 0 < x
    rw [abs_of_nonneg (by positivity)]; /-> ⊢ k / (1 + k * x) ≤ k -/ exact div_le_self hk (by nlinarith)⟩
  have c := edge (H := fun x => (1 - 2 * x - x * (1 - x) * (k / (1 + k * x))) *
      (F x / (x * (1 - x))) ^ 2 - 2 * (F x / (x * (1 - x))) * f x) (by bd) (fun x hx => by
    --> x : ℝ;  hx : x ∈ Ioo 0 1
    --> ⊢ ContinuousAt (fun x => (1 - 2 * x - x * (1 - x) * (k / (1 + k * x))) * (F x / (x * (1 - x))) ^ 2 - 2 * (F x / (x * (1 - x))) * f x) x
    have := hx.1; have := sub_pos.2 hx.2; have := (der x hx).continuousAt
    --> this✝¹ : 0 < x;  this✝ : 0 < 1 - x;  this : ContinuousAt f x
    fun_prop (disch := positivity))
  --> c : ContinuousOn (fun x => x * (1 - x) * ((1 - 2 * x - x * (1 - x) * (k / (1 + k * x))) * (F x / (x * (1 - x))) ^ 2 - 2 * (F x / (x * (1 - x))) * f x)) (Icc 0 1)
  have i2 : IntegrableOn (fun x => f x ^ 2) (Ioo 0 1) := (hb.pow 2).int measurableSet_Ioo
  have := intervalIntegral.sub_le_integral_of_hasDeriv_right_of_le zero_le_one c
    (φ := fun x => φ x - f x ^ 2)
    (g' := fun x => x * (1 - x) * (1 + k * x) ^ 2 / (2 * (1 + k)) * f' x ^ 2 - f x ^ 2 -
      (x * (1 - x) * (1 + k * x) ^ 2 / (2 * (1 + k)) *
        (f' x + 2 * (1 + k) * F x / (x * (1 - x) * (1 + k * x) ^ 2)) ^ 2 +
        (f x - ((1 - 2 * x) / (x * (1 - x)) - k / (1 + k * x)) * F x) ^ 2))
    (fun x hx => by
      --> x : ℝ;  hx : x ∈ Ioo 0 1
      --> ⊢ HasDerivWithinAt (fun x => x * (1 - x) * ((1 - 2 * x - x * (1 - x) * (k / (1 + k * x))) * (F x / (x * (1 - x))) ^ 2 - 2 * (F x / (x * (1 - x))) * f x)) (x * (1 - x) * (1 + k * x) ^ 2 / (2 * (1 + k)) * f' x ^ 2 - f x ^ 2 - (x * (1 - x) * (1 + k * x) ^ 2 / (2 * (1 + k)) * (f' x + 2 * (1 + k) * F x / (x * (1 - x) * (1 + k * x) ^ 2)) ^ 2 + (f x - ((1 - 2 * x) / (x * (1 - x)) - k / (1 + k * x)) * F x) ^ 2)) (Ioi x) x
      have := hx.1; have := sub_pos.2 hx.2
      --> this✝ : 0 < x;  this : 0 < 1 - x
      have d1 := (HasD.fst (z := (x, 0))).comp1 (der x hx)
      --> d1 : HasD (fun z => f z.1) (f' x * 1) (f' x * 0) (x, 0)
      have d2 := (HasD.fst (z := (x, 0))).comp1 (dF x hx)
      --> d2 : HasD (fun z => F z.1) (f x * 1) (f x * 0) (x, 0)
      apply HasDerivAt.hasDerivWithinAt
      --> ⊢ HasDerivAt … … x
      apply HasD.dx (z := (x, 0)) (f := fun z => z.1 * (1 - z.1) *
        ((1 - 2 * z.1 - z.1 * (1 - z.1) * (k / (1 + k * z.1))) *
        (F z.1 / (z.1 * (1 - z.1))) ^ 2 - 2 * (F z.1 / (z.1 * (1 - z.1))) * f z.1))
      --> ⊢ HasD (fun z => z.1 * (1 - z.1) * ((1 - 2 * z.1 - z.1 * (1 - z.1) * (k / (1 + k * z.1))) * (F z.1 / (z.1 * (1 - z.1))) ^ 2 - 2 * (F z.1 / (z.1 * (1 - z.1))) * f z.1)) … ?m.2195 (x, 0)
      apply HasD.congr (hb := rfl)
      --> ⊢ HasD … ?m.2202 ?m.2195 (x, 0)
      · hd
      · norm_num; field_simp; ring)
    ((integrableOn_Icc_iff_integrableOn_Ioo).2 (hφ.sub i2))
    (fun x hx => by
      --> x : ℝ;  hx : x ∈ Ioo 0 1
      --> ⊢ x * (1 - x) * (1 + k * x) ^ 2 / (2 * (1 + k)) * f' x ^ 2 - f x ^ 2 - (x * (1 - x) * (1 + k * x) ^ 2 / (2 * (1 + k)) * (f' x + 2 * (1 + k) * F x / (x * (1 - x) * (1 + k * x) ^ 2)) ^ 2 + (f x - ((1 - 2 * x) / (x * (1 - x)) - k / (1 + k * x)) * F x) ^ 2) ≤ φ x - f x ^ 2
      have := hx.1; have := sub_pos.2 hx.2
      --> this✝ : 0 < x;  this : 0 < 1 - x
      exact (sub_le_self _ (by positivity)).trans (by linarith [le x hx]))
  --> this : 1 * (1 - 1) * ((1 - 2 * 1 - 1 * (1 - 1) * (k / (1 + k * 1))) * (F 1 / (1 * (1 - 1))) ^ 2 - 2 * (F 1 / (1 * (1 - 1))) * f 1) - 0 * (1 - 0) * ((1 - 2 * 0 - 0 * (1 - 0) * (k / (1 + k * 0))) * (F 0 / (0 * (1 - 0))) ^ 2 - 2 * (F 0 / (0 * (1 - 0))) * f 0) ≤ ∫ (y : ℝ) in 0..1, φ y - f y ^ 2
  rw [int01, integral_sub hφ i2] at this
  --> this : … ≤ (∫ (a : ℝ) in Ioo 0 1, φ a) - ∫ (a : ℝ) in Ioo 0 1, f a ^ 2
  simpa using this

lemma poincare1 {k : ℝ} (hk : 0 ≤ k) {f f' : ℝ → ℝ} (hb : Bd (Ioo 0 1) f)
    (der : ∀ x ∈ Ioo (0:ℝ) 1, HasDerivAt f (f' x) x) {φ : ℝ → ℝ} (hφ : IntegrableOn φ (Ioo 0 1))
    (le : ∀ x ∈ Ioo (0:ℝ) 1, x * (1 - x) * (1 + k * x) ^ 2 / (2 * (1 + k)) * f' x ^ 2 ≤ φ x) :
    ∫ x in Ioo 0 1, f x ^ 2 ≤ (∫ x in Ioo 0 1, φ x) + (∫ x in Ioo 0 1, f x) ^ 2 := by
  set m := ∫ x in Ioo 0 1, f x with hm
  --> ⊢ ∫ (x : ℝ) in Ioo 0 1, f x ^ 2 ≤ (∫ (x : ℝ) in Ioo 0 1, φ x) + m ^ 2
  have I {g : ℝ → ℝ} (h : Bd (Ioo 0 1) g) : Integrable g (volume.restrict (Ioo 0 1)) :=
    h.int measurableSet_Ioo
  have z : ∫ x in Ioo 0 1, (f x - m) = 0 := by
    rw [integral_sub (I hb) (I (.const m))]; /-> ⊢ (∫ (a : ℝ) in Ioo 0 1, f a) - ∫ (a : ℝ) in Ioo 0 1, m = 0 -/ simp [hm]
  have := poincare0 hk (hb.sub (.const m)) (fun x hx => (der x hx).sub_const m) hφ le z
  --> this : ∫ (x : ℝ) in Ioo 0 1, (f x - m) ^ 2 ≤ ∫ (x : ℝ) in Ioo 0 1, φ x
  have e : (fun x => f x ^ 2) = fun x => (f x - m) ^ 2 + 2 * m * (f x - m) + m ^ 2 := by ext; /-> ⊢ f x✝ ^ 2 = (f x✝ - m) ^ 2 + 2 * m * (f x✝ - m) + m ^ 2 -/ ring
  rw [e, integral_add (I (by bd)) (I (by bd)), integral_add (I (by bd)) (I (by bd)),
    integral_const_mul, z]
  --> ⊢ (∫ (a : ℝ) in Ioo 0 1, (f a - m) ^ 2) + 2 * m * 0 + ∫ (a : ℝ) in Ioo 0 1, m ^ 2 ≤ (∫ (x : ℝ) in Ioo 0 1, φ x) + m ^ 2
  simpa using this

def avg (f : Pl → ℝ) (y : ℝ) : ℝ := ∫ x in Ioo 0 1, f (x, y)

section
variable {f fx fy : Pl → ℝ} {α β : ℝ}
lemma bd_avg (h : Bd Sq f) : Bd (Ioo 0 1) (avg f) := by
  obtain ⟨m, C, hC⟩ := h
  --> m : Measurable f;  C : ℝ;  hC : ∀ z ∈ Sq, |f z| ≤ C
  refine ⟨(m.stronglyMeasurable.integral_prod_left' (μ := volume.restrict (Ioo 0 1))).measurable,
    C, fun y hy => ?_⟩
  --> y : ℝ;  hy : y ∈ Ioo 0 1  ⊢ |avg f y| ≤ C
  simpa [avg] using norm_setIntegral_le_of_norm_le_const (μ := volume) (s := Ioo (0:ℝ) 1)
    (f := fun x => f (x, y)) (C := C) (by simp) fun x hx => hC (x, y) ⟨hx, hy⟩

lemma AX.poincare (h : AX f fx) {k l : ℝ} (hk : 0 ≤ k) (hb : 0 < β) (hl : 0 < l)
    (h1 : (1 + k) ^ 2 * β ≤ α + β) (h2 : l ≤ 2 * (1 + k) * β) :
    ∫ z in Sq, f z ^ 2 ≤ l⁻¹ * (∫ z in Sq, px α β z.1 * fx z ^ 2) + ∫ y in Ioo 0 1, avg f y ^ 2 := by
  have i1 := (h.bdd.pow 2).hasInt.1
  --> i1 : Integrable (fun z => f z ^ 2) (volume.restrict Sq)
  have i2 := (h.kin α β).const_mul l⁻¹
  --> i2 : Integrable (fun x => l⁻¹ * (px α β x.1 * fx x ^ 2)) (volume.restrict Sq)
  have i3 : IntegrableOn _ _ volume := ((bd_avg h.bdd).pow 2).int measurableSet_Ioo
  --> i3 : IntegrableOn (fun z => avg f z ^ 2) (Ioo 0 1) volume
  rw [← integral_const_mul, fubini i1, fubini i2]
  --> ⊢ ∫ (y : ℝ) (x : ℝ) in Ioo 0 1, f (x, y) ^ 2 ≤ (∫ (y : ℝ) (x : ℝ) in Ioo 0 1, l⁻¹ * (px α β (x, y).1 * fx (x, y) ^ 2)) + ∫ (y : ℝ) in Ioo 0 1, avg f y ^ 2
  rw [Sq_prod] at i1 i2
  --> i1 : Integrable (fun z => f z ^ 2) ((volume.restrict (Ioo 0 1)).prod (volume.restrict (Ioo 0 1)))
  --> i2 : Integrable … ((volume.restrict (Ioo 0 1)).prod (volume.restrict (Ioo 0 1)))
  rw [← integral_add i2.integral_prod_right i3]
  --> ⊢ … ≤ ∫ (a : ℝ) in Ioo 0 1, (∫ (x : ℝ) in Ioo 0 1, l⁻¹ * (px α β (x, a).1 * fx (x, a) ^ 2)) + avg f a ^ 2
  refine integral_mono_ae i1.integral_prod_right (i2.integral_prod_right.add i3) ?_
  --> ⊢ (fun y => ∫ (x : ℝ) in Ioo 0 1, f (x, y) ^ 2) ≤ᵐ[volume.restrict (Ioo 0 1)] fun a => …
  filter_upwards [i2.prod_left_ae, ae_restrict_mem measurableSet_Ioo] with y iy hy
  --> y : ℝ;  iy : Integrable (fun x => l⁻¹ * (px α β x * fx (x, y) ^ 2)) (volume.restrict (Ioo 0 1))
  --> hy : y ∈ Ioo 0 1
  --> ⊢ ∫ (x : ℝ) in Ioo 0 1, f (x, y) ^ 2 ≤ (∫ (x : ℝ) in Ioo 0 1, l⁻¹ * (px α β x * fx (x, y) ^ 2)) + avg f y ^ 2
  refine poincare1 hk (h.bdd.line hy) (f' := fun x => fx (x, y))
    (fun x hx => h.der (x, y) ⟨hx, hy⟩) iy fun x hx => ?_
  --> x : ℝ;  hx : x ∈ Ioo 0 1
  --> ⊢ x * (1 - x) * (1 + k * x) ^ 2 / (2 * (1 + k)) * fx (x, y) ^ 2 ≤ l⁻¹ * (px α β x * fx (x, y) ^ 2)
  have x0 := hx.1; have x1 := sub_pos.2 hx.2
  --> x0 : 0 < x;  x1 : 0 < 1 - x
  have a : (1 + k * x) ^ 2 * β ≤ β + α * x := by
    have : 0 ≤ k ^ 2 * β * x * (1 - x) := by positivity
    nlinarith [mul_le_mul_of_nonneg_left h1 x0.le]
  calc _ = (2 * (1 + k) * β)⁻¹ * (x * (1 - x) * ((1 + k * x) ^ 2 * β) * fx (x, y) ^ 2) := by
        field_simp
    _ ≤ _ := by unfold px; /-> ⊢ … ≤ l⁻¹ * (x * (1 - x) * (β + α * x) * fx (x, y) ^ 2) -/ gcongr

lemma avg_facts (h : Bd Sq f) :
    HasInt (fun z => 2 * (f z * avg f z.2) - avg f z.2 ^ 2) (∫ y in Ioo 0 1, avg f y ^ 2) := by
  have a := (h.mul (bd_avg h).right).hasInt
  --> a : HasInt (fun z => f z * avg f z.2) (∫ (z : Pl) in Sq, f z * avg f z.2)
  rw [fubini a.1] at a
  --> a : HasInt (fun z => f z * avg f z.2) (∫ (y : ℝ) (x : ℝ) in Ioo 0 1, f (x, y) * avg f (x, y).2)
  have b := HasInt.prod (integrable_const 1) (((bd_avg h).pow 2).int measurableSet_Ioo)
  --> b : HasInt (fun z => 1 * avg f z.2 ^ 2) ((∫ (x : ℝ) in Ioo 0 1, 1) * ∫ (x : ℝ) in Ioo 0 1, avg f x ^ 2)
  refine ((a.smul 2).add (b.smul (-1))).congr (fun _ _ => by ring) ?_
  --> ⊢ (2 * ∫ (y : ℝ) (x : ℝ) in Ioo 0 1, f (x, y) * avg f (x, y).2) + -1 * ((∫ (x : ℝ) in Ioo 0 1, 1) * ∫ (x : ℝ) in Ioo 0 1, avg f x ^ 2) = ∫ (y : ℝ) in Ioo 0 1, avg f y ^ 2
  simp [integral_mul_const, sq, avg]; /-> ⊢ (2 * ∫ (y : ℝ) in Ioo 0 1, (∫ (x : ℝ) in Ioo 0 1, f (x, y)) * ∫ (x : ℝ) in Ioo 0 1, f (x, y)) + -∫ (x : ℝ) in Ioo 0 1, (∫ (x_1 : ℝ) in Ioo 0 1, f (x_1, x)) * ∫ (x_1 : ℝ) in Ioo 0 1, f (x_1, x) = ∫ (x : ℝ) in Ioo 0 1, (∫ (x_1 : ℝ) in Ioo 0 1, f (x_1, x)) * ∫ (x_1 : ℝ) in Ioo 0 1, f (x_1, x) -/ ring

lemma Adm.poincare (h : Adm f fx fy) {a : ℝ} (h1 : 1 ≤ a) (h2 : a ≤ 12) (h0 : ∫ z in Sq, f z = 0) :
    ∃ v, 0 ≤ v ∧ HasInt (fun z => px a 1 z.1 * fx z ^ 2 + px 1 a z.2 * fy z ^ 2 -
      2 * (a + 6) / 5 * f z ^ 2) v := by
  have ha : 0 < a := by linarith
  have X := h.x.poincare (α := a) (β := 1) (k := (a + 1) / 5) (l := 2 * (a + 6) / 5)
    (by positivity) one_pos (by positivity) (by nlinarith) (by linarith)
  --> X : ∫ (z : Pl) in Sq, f z ^ 2 ≤ ((2 * (a + 6) / 5)⁻¹ * ∫ (z : Pl) in Sq, px a 1 z.1 * fx z ^ 2) + ∫ (y : ℝ) in Ioo 0 1, avg f y ^ 2
  have Y := h.y.poincare (α := 1) (β := a) (k := 2 / (5 * a)) (l := 2 * (a + 6) / 5)
    (by positivity) ha (by positivity) (by field_simp; nlinarith) (by field_simp; /-> ⊢ a + 6 ≤ a * 5 + 2 -/ linarith)
  --> Y : ∫ (z : Pl) in Sq, f (Prod.swap z) ^ 2 ≤ ((2 * (a + 6) / 5)⁻¹ * ∫ (z : Pl) in Sq, px 1 a z.1 * fy (Prod.swap z) ^ 2) + ∫ (y : ℝ) in Ioo 0 1, avg (fun z => f (Prod.swap z)) y ^ 2
  have F := (h.x.bdd.pow 2).hasInt
  --> F : HasInt (fun z => f z ^ 2) (∫ (z : Pl) in Sq, f z ^ 2)
  rw [F.swap.2] at Y
  --> Y : ∫ (z : Pl) in Sq, f z ^ 2 ≤ …
  have P := HasInt.prod ((bd_avg h.y.bdd).int measurableSet_Ioo) ((bd_avg h.x.bdd).int measurableSet_Ioo)
  --> P : HasInt (fun z => avg (fun z => f (Prod.swap z)) z.1 * avg f z.2) ((∫ (x : ℝ) in Ioo 0 1, avg (fun z => f (Prod.swap z)) x) * ∫ (x : ℝ) in Ioo 0 1, avg f x)
  rw [fubini h.x.bdd.hasInt.1] at h0
  --> h0 : ∫ (y : ℝ) (x : ℝ) in Ioo 0 1, f (x, y) = 0
  rw [show ∫ y in Ioo 0 1, avg f y = 0 from h0] at P
  --> P : HasInt … (… * 0)
  have E := (((avg_facts h.x.bdd).add (avg_facts h.y.bdd).swap).add (P.smul (-2))).le F
    fun z _ => by
      --> z : Pl;  x✝ : z ∈ Sq
      --> ⊢ 2 * (f z * avg f z.2) - avg f z.2 ^ 2 + (2 * (f (Prod.swap z).swap * avg (fun z => f (Prod.swap z)) (Prod.swap z).2) - avg (fun z => f (Prod.swap z)) (Prod.swap z).2 ^ 2) + -2 * (avg (fun z => f (Prod.swap z)) z.1 * avg f z.2) ≤ f z ^ 2
      simp only [Prod.swap_swap, Prod.snd_swap]
      --> ⊢ … + (2 * (f z * avg (fun z => f (Prod.swap z)) z.1) - avg (fun z => f (Prod.swap z)) z.1 ^ 2) + … ≤ f z ^ 2
      linarith [sq_nonneg (f z - avg f z.2 - avg (fun z => f z.swap) z.1)]
  --> E : ((∫ (y : ℝ) in Ioo 0 1, avg f y ^ 2) + ∫ (y : ℝ) in Ioo 0 1, avg (fun z => f (Prod.swap z)) y ^ 2) + -2 * ((∫ (x : ℝ) in Ioo 0 1, avg (fun z => f (Prod.swap z)) x) * 0) ≤ ∫ (z : Pl) in Sq, f z ^ 2
  have T := ((((HasInt.of (h.x.kin a 1)).add (HasInt.of (h.y.kin 1 a)).swap).smul
    (2 * (a + 6) / 5)⁻¹).add (F.smul (-1))).smul (2 * (a + 6) / 5)
  --> T : HasInt (fun z => 2 * (a + 6) / 5 * ((2 * (a + 6) / 5)⁻¹ * (px a 1 z.1 * fx z ^ 2 + px 1 a (Prod.swap z).1 * fy (Prod.swap z).swap ^ 2) + -1 * f z ^ 2)) (2 * (a + 6) / 5 * ((2 * (a + 6) / 5)⁻¹ * ((∫ (z : Pl) in Sq, px a 1 z.1 * fx z ^ 2) + ∫ (z : Pl) in Sq, px 1 a z.1 * fy (Prod.swap z) ^ 2) + -1 * ∫ (z : Pl) in Sq, f z ^ 2))
  refine ⟨_, ?_, T.congr (fun z _ => ?_) rfl⟩
  --> ⊢ 0 ≤ 2 * (a + 6) / 5 * ((2 * (a + 6) / 5)⁻¹ * ((∫ (z : Pl) in Sq, px a 1 z.1 * fx z ^ 2) + ∫ (z : Pl) in Sq, px 1 a z.1 * fy (Prod.swap z) ^ 2) + -1 * ∫ (z : Pl) in Sq, f z ^ 2)
  · refine mul_nonneg (by positivity) ?_
    --> ⊢ 0 ≤ … + -1 * ∫ (z : Pl) in Sq, f z ^ 2
    rw [mul_add _⁻¹]; /-> ⊢ 0 ≤ (((2 * (a + 6) / 5)⁻¹ * ∫ (z : Pl) in Sq, px a 1 z.1 * fx z ^ 2) + (2 * (a + 6) / 5)⁻¹ * …) + -1 * ∫ (z : Pl) in Sq, f z ^ 2 -/ linarith
  --> z : Pl;  x✝ : z ∈ Sq
  --> ⊢ 2 * (a + 6) / 5 * ((2 * (a + 6) / 5)⁻¹ * (px a 1 z.1 * fx z ^ 2 + px 1 a (Prod.swap z).1 * fy (Prod.swap z).swap ^ 2) + -1 * f z ^ 2) = …
  · simp only [Prod.swap_swap, Prod.fst_swap]; field_simp; /-> ⊢ 5 * (px a 1 z.1 * fx z ^ 2 + px 1 a z.2 * fy z ^ 2) + -(2 * (a + 6) * f z ^ 2) = 5 * (px a 1 z.1 * fx z ^ 2 + px 1 a z.2 * fy z ^ 2) - 2 * (a + 6) * f z ^ 2 -/ ring

/-! A vector field that lifts the potential enough for Poincaré's inequality to give a gap. -/
def N1 (a x y : ℝ) : ℝ :=
  a / 100 * (2 - 28 * y + x * (491 - 15 * y - 23 * y ^ 2) - x ^ 2 * (179 + 195 * y))
def N1' (a x y : ℝ) : ℝ := a / 100 * (491 - 15 * y - 23 * y ^ 2 - 2 * x * (179 + 195 * y))
def N2 (a x y : ℝ) : ℝ :=
  a / 100 * (1 - 439 * x + 159 * x ^ 2 + y * (41 + 81 * x + x ^ 2) - 15 * y ^ 2)
def N2' (a x y : ℝ) : ℝ := a / 100 * (41 + 81 * x + x ^ 2 - 30 * y)
def gapPoly (a x y : ℝ) : ℝ :=
  (7 * (a + 6) / 25 + (a * x + y)) * (a * x + y) ^ 2 - a * (a * x + y) / 500 +
  (14 * a + 17) / 10 * ((a * x + y) ^ 2 - 2 * x * y * (3 * a + a * x * y + (a - 1) * (a * x - y))) +
  3 / 10 * ((a * x + y) * (px' a 1 x * N1 a x y + px a 1 x * N1' a x y + px' 1 a y * N2 a x y +
    px 1 a y * N2' a x y) - px a 1 x * N1 a x y * (a + N1 a x y) - px 1 a y * N2 a x y * (1 + N2 a x y))

structure GapOK (a g : ℝ) : Prop where
  lo : 1 ≤ a
  hi : a ≤ 12
  glo : (14 * a + 17) / 10 ≤ 2 * g
  ghi : g ≤ (14 * a + 17) / 10
  poly : ∀ x y, 0 ≤ x → x ≤ 1 → 0 ≤ y → y ≤ 1 → 0 ≤ gapPoly a x y

/-- The energy is linear in the charge, and positive without it. -/
lemma Adm.convex (h : Adm f fx fy) (ha : 0 < α) (hb : 0 < β) {g g' : ℝ} (hg : g ≤ g') :
    g * Q α β g' f fx fy + (g' - g) * ∫ z in Sq, Sm α β z * f z ^ 2 ≤ g' * Q α β g f fx fy := by
  refine (((h.hasInt ha hb g').smul g).add ((bd_Sm.mul (h.x.bdd.pow 2)).hasInt.smul (g' - g))).le
    ((h.hasInt ha hb g).smul g') fun z hz => ?_
  --> z : Pl;  hz : z ∈ Sq
  --> ⊢ g * dens α β g' z (f z) (fx z) (fy z) + (g' - g) * (Sm α β z * f z ^ 2) ≤ g' * dens α β g z (f z) (fx z) (fy z)
  have := px_pos ha hb hz.1; have := px_pos hb ha hz.2; have := sub_nonneg.2 hg
  --> this✝¹ : 0 < px α β z.1;  this✝ : 0 < px β α z.2;  this : 0 ≤ g' - g
  have : 0 ≤ (g' - g) * (px α β z.1 * fx z ^ 2 + px β α z.2 * fy z ^ 2) := by positivity
  unfold dens; /-> ⊢ g * (px α β z.1 * fx z ^ 2 + px β α z.2 * fy z ^ 2 + (Sm α β z + g' * wq α β z) * f z ^ 2) + (g' - g) * (Sm α β z * f z ^ 2) ≤ g' * (px α β z.1 * fx z ^ 2 + px β α z.2 * fy z ^ 2 + (Sm α β z + g * wq α β z) * f z ^ 2) -/ linarith

lemma Adm.gap (h : Adm f fx fy) {a g : ℝ} (G : GapOK a g) (h0 : ∫ z in Sq, f z = 0) :
    ∫ z in Sq, f z ^ 2 / (z.1 + z.2) ≤ 1000 * Q a 1 g f fx fy := by
  have ha : 0 < a := by linarith [G.lo]
  obtain ⟨v, hv, P⟩ := h.poincare G.lo G.hi h0
  --> v : ℝ;  hv : 0 ≤ v
  --> P : HasInt (fun z => px a 1 z.1 * fx z ^ 2 + px 1 a z.2 * fy z ^ 2 - 2 * (a + 6) / 5 * f z ^ 2) v
  have X := h.x.rat ha one_pos (fun z => N1 a z.1 z.2) (fun z => N1' a z.1 z.2)
    (by unfold N1; bd) (by unfold N1'; bd) fun z => by
      --> z : Pl  ⊢ ∃ b, HasD (fun z => N1 a z.1 z.2) (N1' a z.1 z.2) b z
      unfold N1 N1'; constructor; apply HasD.congr (hb := rfl); hd; norm_num; ring_nf; /-> ⊢ True ∨ a = 0 -/ try simp
  --> X : HasInt (fun z => ((px' a 1 z.1 * N1 a z.1 z.2 + px a 1 z.1 * N1' a z.1 z.2) / Sm a 1 z - a * px a 1 z.1 * N1 a z.1 z.2 / Sm a 1 z ^ 2) * f z ^ 2 + 2 * px a 1 z.1 * N1 a z.1 z.2 / Sm a 1 z * f z * fx z) 0
  have Y := h.y.rat one_pos ha (fun z => N2 a z.2 z.1) (fun z => N2' a z.2 z.1)
    (by unfold N2; bd) (by unfold N2'; bd) fun z => by
      --> z : Pl  ⊢ ∃ b, HasD (fun z => N2 a z.2 z.1) (N2' a z.2 z.1) b z
      unfold N2 N2'; constructor; apply HasD.congr (hb := rfl); hd; norm_num; ring_nf; try simp
  --> Y : HasInt (fun z => ((px' 1 a z.1 * N2 a z.2 z.1 + px 1 a z.1 * N2' a z.2 z.1) / Sm 1 a z - 1 * px 1 a z.1 * N2 a z.2 z.1 / Sm 1 a z ^ 2) * f (Prod.swap z) ^ 2 + 2 * px 1 a z.1 * N2 a z.2 z.1 / Sm 1 a z * f (Prod.swap z) * fy (Prod.swap z)) 0
  have H := HasInt.of (h.x.bdd.pow 2).over
  --> H : HasInt (fun z => f z ^ 2 / (z.1 + z.2)) (∫ (z : Pl) in Sq, f z ^ 2 / (z.1 + z.2))
  have main := (((H.smul (1 / 500)).add (P.smul (7 / 10))).add ((X.add Y.swap).smul (-3 / 10))).le
    (h.hasInt ha one_pos ((14 * a + 17) / 10)) fun z hz => by
      --> z : Pl;  hz : z ∈ Sq  ⊢ (long)
      obtain ⟨_, -, _, -⟩ := Sq_pos hz
      --> left✝¹ : 0 < z.1;  left✝ : 0 < z.2  ⊢ (long)
      have := px_pos ha one_pos hz.1; have := px_pos one_pos ha hz.2; have := sub_nonneg.2 G.lo
      --> this✝¹ : 0 < px a 1 z.1;  this✝ : 0 < px 1 a z.2;  this : 0 ≤ a - 1  ⊢ (long)
      have := G.poly z.1 z.2 hz.1.1.le hz.1.2.le hz.2.1.le hz.2.2.le
      --> this : 0 ≤ gapPoly a z.1 z.2  ⊢ (long)
      have p : 0 ≤ (gapPoly a z.1 z.2 / (a * z.1 + z.2) ^ 2 +
          (a - 1) * z.2 / (500 * (a * z.1 + z.2) * (z.1 + z.2))) * f z ^ 2 +
          3 / 10 * (px a 1 z.1 * (fx z + N1 a z.1 z.2 * f z / (a * z.1 + z.2)) ^ 2 +
          px 1 a z.2 * (fy z + N2 a z.1 z.2 * f z / (a * z.1 + z.2)) ^ 2) := by positivity
      refine sub_nonneg.1 (p.trans_eq ?_)
      simp only [Sm_swap, Prod.swap_swap, Prod.fst_swap, Prod.snd_swap]
      simp only [dens, gapPoly, wq, Sm, one_mul]
      field_simp; ring
  --> main : (1 / 500 * ∫ (z : Pl) in Sq, f z ^ 2 / (z.1 + z.2)) + 7 / 10 * v + -3 / 10 * (0 + 0) ≤ Q a 1 ((14 * a + 17) / 10) f fx fy
  have c := h.convex ha one_pos G.ghi
  --> c : g * Q a 1 ((14 * a + 17) / 10) f fx fy + ((14 * a + 17) / 10 - g) * ∫ (z : Pl) in Sq, Sm a 1 z * f z ^ 2 ≤ (14 * a + 17) / 10 * Q a 1 g f fx fy
  have p1 : 0 ≤ ∫ z in Sq, Sm a 1 z * f z ^ 2 := setIntegral_nonneg Sq_meas fun z hz =>
    mul_nonneg (Sm_pos ha one_pos hz).le (sq_nonneg _)
  have p2 : 0 ≤ ∫ z in Sq, f z ^ 2 / (z.1 + z.2) := setIntegral_nonneg Sq_meas fun z hz =>
    div_nonneg (sq_nonneg _) (add_pos hz.1.1 hz.2.1).le
  have p3 : 0 ≤ Q a 1 ((14 * a + 17) / 10) f fx fy := by linarith
  have : Q a 1 ((14 * a + 17) / 10) f fx fy ≤ 2 * Q a 1 g f fx fy :=
    le_of_mul_le_mul_left (a := (14 * a + 17) / 10) (by
      --> ⊢ (14 * a + 17) / 10 * Q a 1 ((14 * a + 17) / 10) f fx fy ≤ (14 * a + 17) / 10 * (2 * Q a 1 g f fx fy)
      linarith [mul_nonneg (sub_nonneg.2 G.ghi) p1, mul_le_mul_of_nonneg_right G.glo p3]) (by positivity)
  linarith
end

/-- A trial function, whose residual is `R` in the weak sense. -/
structure Trial (α β g : ℝ) (u ux uy R : Pl → ℝ) : Prop where
  adm : Adm u ux uy
  der : ∀ z ∈ Sq, HasD u (ux z) (uy z) z ∧ ContinuousAt ux z ∧ ContinuousAt uy z
  res : Bd Sq (fun z => (z.1 + z.2) * R z)
  weak : ∀ f fx fy, Adm f fx fy → HasInt (fun z => px α β z.1 * ux z * fx z +
    px β α z.2 * uy z * fy z + (Sm α β z + g * wq α β z) * u z * f z - R z * f z) 0

variable {α β g : ℝ} {u ux uy R f fx fy : Pl → ℝ}
lemma Trial.energy (T : Trial α β g u ux uy R) (ha : 0 < α) (hb : 0 < β) :
    HasInt (fun z => u z * R z) (Q α β g u ux uy) :=
  ((T.adm.hasInt ha hb g).add ((T.weak _ _ _ T.adm).smul (-1))).congr
    (fun z _ => by unfold dens; ring) (by simp)

lemma Trial.temple (T : Trial α β g u ux uy R) (ha : 0 < α) (hb : 0 < β)
    (G : GapOK (α / β) (g / β)) {d : ℝ} (D : HasInt (fun z => max z.1 z.2 * R z ^ 2) d)
    (small : 2000 * d / β < Q α β g u ux uy) (h : Adm f fx fy) : 0 ≤ Q α β g f fx fy := by
  have key {f fx fy : Pl → ℝ} (h : Adm f fx fy) (m : ℝ) (h0 : ∫ z in Sq, (f z + m * u z) = 0) :
      m ^ 2 * (Q α β g u ux uy - 2000 * d / β) ≤ Q α β g f fx fy := by
    have k := h.add T.adm m
    --> k : Adm (fun z => f z + m * u z) (fun z => fx z + m * ux z) fun z => fy z + m * uy z
    have gap := mul_le_mul_of_nonneg_left (k.gap G h0) hb.le
    --> gap : β * ∫ (z : Pl) in Sq, (f z + m * u z) ^ 2 / (z.1 + z.2) ≤ β * (1000 * Q (α / β) 1 (g / β) (fun z => f z + m * u z) (fun z => fx z + m * ux z) fun z => fy z + m * uy z)
    rw [mul_left_comm, ← Q_scale (div_pos ha hb) hb, div_mul_cancel₀ _ hb.ne',
      div_mul_cancel₀ _ hb.ne'] at gap
    --> gap : … ≤ 1000 * Q α β g (fun z => f z + m * u z) (fun z => fx z + m * ux z) fun z => fy z + m * uy z
    have := ((((k.hasInt ha hb g).add ((T.adm.hasInt ha hb g).smul (m ^ 2))).add
      ((T.weak _ _ _ k).smul (-2 * m)))).le (((h.hasInt ha hb g).add
      ((HasInt.of (k.x.bdd.pow 2).over).smul (β / 1000))).add (D.smul (m ^ 2 * 2000 / β)))
      fun z hz => by
        --> z : Pl;  hz : z ∈ Sq
        --> ⊢ dens α β g z (f z + m * u z) (fx z + m * ux z) (fy z + m * uy z) + m ^ 2 * dens α β g z (u z) (ux z) (uy z) + -2 * m * (px α β z.1 * ux z * (fx z + m * ux z) + px β α z.2 * uy z * (fy z + m * uy z) + (Sm α β z + g * wq α β z) * u z * (f z + m * u z) - R z * (f z + m * u z)) ≤ dens α β g z (f z) (fx z) (fy z) + β / 1000 * ((f z + m * u z) ^ 2 / (z.1 + z.2)) + m ^ 2 * 2000 / β * (max z.1 z.2 * R z ^ 2)
        obtain ⟨_, -, _, -⟩ := Sq_pos hz
        --> left✝¹ : 0 < z.1;  left✝ : 0 < z.2
        have : 0 ≤ 2 * max z.1 z.2 - (z.1 + z.2) := by
          linarith [le_max_left z.1 z.2, le_max_right z.1 z.2]
        have p : 0 ≤ 1000 / β * ((2 * max z.1 z.2 - (z.1 + z.2)) * (m * R z) ^ 2 +
          (β / 1000 * (f z + m * u z) - (z.1 + z.2) * m * R z) ^ 2 / (z.1 + z.2)) := by positivity
        refine sub_nonneg.1 (p.trans_eq ?_)
        --> ⊢ 1000 / β * ((2 * max z.1 z.2 - (z.1 + z.2)) * (m * R z) ^ 2 + (β / 1000 * (f z + m * u z) - (z.1 + z.2) * m * R z) ^ 2 / (z.1 + z.2)) = … - (dens α β g z (f z + m * u z) (fx z + m * ux z) (fy z + m * uy z) + m ^ 2 * dens α β g z (u z) (ux z) (uy z) + -2 * m * (px α β z.1 * ux z * (fx z + m * ux z) + px β α z.2 * uy z * (fy z + m * uy z) + (Sm α β z + g * wq α β z) * u z * (f z + m * u z) - R z * (f z + m * u z)))
        unfold dens; field_simp; ring
    --> this : (Q α β g (fun z => f z + m * u z) (fun z => fx z + m * ux z) fun z => fy z + m * uy z) + m ^ 2 * Q α β g u ux uy + -2 * m * 0 ≤ (Q α β g f fx fy + β / 1000 * ∫ (z : Pl) in Sq, (f z + m * u z) ^ 2 / (z.1 + z.2)) + m ^ 2 * 2000 / β * d
    linear_combination this + gap / 1000
  by_cases hu : ∫ z in Sq, u z = 0
  --> hu : ∫ (z : Pl) in Sq, u z = 0
  · have := key (T.adm.add T.adm (-1)) 1 (by simpa using hu)
    --> this : 1 ^ 2 * (Q α β g u ux uy - 2000 * d / β) ≤ Q α β g (fun z => u z + -1 * u z) (fun z => ux z + -1 * ux z) fun z => uy z + -1 * uy z
    have z : Q α β g (fun z => u z + -1 * u z) (fun z => ux z + -1 * ux z)
      (fun z => uy z + -1 * uy z) = 0 := by simp [Q, dens]
    linarith
  --> hu : ¬∫ (z : Pl) in Sq, u z = 0
  refine le_trans (mul_nonneg (sq_nonneg _) (by linarith))
    (key h (-(∫ z in Sq, f z) / ∫ z in Sq, u z) ?_)
  --> ⊢ ∫ (z : Pl) in Sq, f z + ((-∫ (z : Pl) in Sq, f z) / ∫ (z : Pl) in Sq, u z) * u z = 0
  rw [(h.x.bdd.hasInt.add (T.adm.x.bdd.hasInt.smul _)).2, div_mul_cancel₀ _ hu]; /-> ⊢ (∫ (z : Pl) in Sq, f z) + -∫ (z : Pl) in Sq, f z = 0 -/ ring

end
end Quad

/-! ## From space to the square: bi-cyclide coordinates -/
namespace Quad
open Set Filter Topology
noncomputable section

/-- The distances from the centre and from the two ends. -/
def r0 (a : ℝ) (z : Pl) : ℝ := a * (1 - z.1 * z.2) / (a * z.1 + z.2)
def r1 (a : ℝ) (z : Pl) : ℝ := (a * (1 - z.1) + a * z.1 * z.2 + z.2) / (a * z.1 + z.2)
def r2 (a : ℝ) (z : Pl) : ℝ := a * ((1 - z.2) + z.1 * z.2 + a * z.1) / (a * z.1 + z.2)
def zz (a : ℝ) (z : Pl) : ℝ :=
  a * ((a * z.1 - z.2) * (1 + z.1 * z.2) + 2 * (1 - a) * z.1 * z.2) / (a * z.1 + z.2) ^ 2
def zx (a : ℝ) (z : Pl) : ℝ := a * (a * (1 + z.1 * z.2) + (a * z.1 - z.2) * z.2 + 2 * (1 - a) * z.2) /
  (a * z.1 + z.2) ^ 2 - 2 * a * zz a z / (a * z.1 + z.2)
def zy (a : ℝ) (z : Pl) : ℝ := a * (-(1 + z.1 * z.2) + (a * z.1 - z.2) * z.1 + 2 * (1 - a) * z.1) /
  (a * z.1 + z.2) ^ 2 - 2 * zz a z / (a * z.1 + z.2)
def ww (a : ℝ) (z : Pl) : ℝ := 4 * a ^ 2 * px a 1 z.1 * px 1 a z.2 / (a * z.1 + z.2) ^ 4
def rho (a : ℝ) (z : Pl) : ℝ := √(ww a z)
def cr (a : ℝ) (z : Pl) : ℝ := 2 * a / ((a * z.1 + z.2) ^ 2 * rho a z)
def Jac (a : ℝ) (z : Pl) : ℝ := 2 * a * (r0 a z * r1 a z * r2 a z) / (a * z.1 + z.2) ^ 2
def cyl (φ : ℝ) (w : Pl) : Space := !₂[w.1 * Real.cos φ, w.1 * Real.sin φ, w.2]
def mer (a : ℝ) (z : Pl) : Pl := (rho a z, zz a z)
def pt (a φ : ℝ) (z : Pl) : Space := cyl φ (mer a z)
def back (a s0 s1 s2 : ℝ) : Pl := ((1 + a + s2 - s1) / (a * s1 + s2 + (1 + a) * s0),
  a * (1 + a - s2 + s1) / (a * s1 + s2 + (1 + a) * s0))
def inv (a : ℝ) (x : Space) : Pl := back a ‖x‖ ‖x - !₂[0, 0, 1]‖ ‖x + !₂[0, 0, a]‖

section
variable {a φ : ℝ} {z : Pl}
lemma ww_pos (ha : 0 < a) (hz : z ∈ Sq) : 0 < ww a z := by
  obtain ⟨_, -, _, -⟩ := Sq_pos hz
  --> left✝¹ : 0 < z.1;  left✝ : 0 < z.2
  have := px_pos ha one_pos hz.1; have := px_pos one_pos ha hz.2
  --> this✝ : 0 < px a 1 z.1;  this : 0 < px 1 a z.2
  unfold ww; /-> ⊢ 0 < 4 * a ^ 2 * px a 1 z.1 * px 1 a z.2 / (a * z.1 + z.2) ^ 4 -/ positivity
lemma rho_pos (ha : 0 < a) (hz : z ∈ Sq) : 0 < rho a z := Real.sqrt_pos.2 (ww_pos ha hz)
lemma rho_sq (ha : 0 < a) (hz : z ∈ Sq) : rho a z ^ 2 = ww a z := Real.sq_sqrt (ww_pos ha hz).le
lemma r_pos (ha : 0 < a) (hz : z ∈ Sq) : 0 < r0 a z ∧ 0 < r1 a z ∧ 0 < r2 a z := by
  obtain ⟨_, _, _, _⟩ := Sq_pos hz
  --> left✝² : 0 < z.1;  left✝¹ : 0 < 1 - z.1;  left✝ : 0 < z.2;  right✝ : 0 < 1 - z.2
  have : 0 < 1 - z.1 * z.2 := by nlinarith
  unfold r0 r1 r2; /-> ⊢ 0 < a * (1 - z.1 * z.2) / (a * z.1 + z.2) ∧ 0 < (a * (1 - z.1) + a * z.1 * z.2 + z.2) / (a * z.1 + z.2) ∧ 0 < a * (1 - z.2 + z.1 * z.2 + a * z.1) / (a * z.1 + z.2) -/ refine ⟨?_, ?_, ?_⟩ <;> positivity
lemma Jac_pos (ha : 0 < a) (hz : z ∈ Sq) : 0 < Jac a z := by
  obtain ⟨_, -, _, -⟩ := Sq_pos hz; obtain ⟨_, _, _⟩ := r_pos ha hz
  --> left✝³ : 0 < z.1;  left✝² : 0 < z.2;  left✝¹ : 0 < r0 a z;  left✝ : 0 < r1 a z;  right✝ : 0 < r2 a z
  unfold Jac; /-> ⊢ 0 < 2 * a * (r0 a z * r1 a z * r2 a z) / (a * z.1 + z.2) ^ 2 -/ positivity
lemma r_sq (ha : 0 < a) (hz : z ∈ Sq) : rho a z ^ 2 + zz a z ^ 2 = r0 a z ^ 2 ∧
    rho a z ^ 2 + (zz a z - 1) ^ 2 = r1 a z ^ 2 ∧ rho a z ^ 2 + (zz a z + a) ^ 2 = r2 a z ^ 2 := by
  obtain ⟨_, -, _, -⟩ := Sq_pos hz
  --> left✝¹ : 0 < z.1;  left✝ : 0 < z.2
  simp only [rho_sq ha hz, ww, zz, px, r0, r1, r2]
  refine ⟨?_, ?_, ?_⟩ <;> (field_simp; ring)

lemma cyl_sq (a φ : ℝ) (w : Pl) : ‖cyl φ w‖ ^ 2 = w.1 ^ 2 + w.2 ^ 2 ∧
    ‖cyl φ w - !₂[0, 0, 1]‖ ^ 2 = w.1 ^ 2 + (w.2 - 1) ^ 2 ∧
    ‖cyl φ w + !₂[0, 0, a]‖ ^ 2 = w.1 ^ 2 + (w.2 + a) ^ 2 := by
  refine ⟨?_, ?_, ?_⟩ <;>
  · simp [EuclideanSpace.real_norm_sq_eq, Fin.sum_univ_three, cyl]
    linear_combination w.1 ^ 2 * Real.sin_sq_add_cos_sq φ

lemma pt_norm (ha : 0 < a) (hz : z ∈ Sq) (φ : ℝ) : ‖pt a φ z‖ = r0 a z ∧
    ‖pt a φ z - !₂[0, 0, 1]‖ = r1 a z ∧ ‖pt a φ z + !₂[0, 0, a]‖ = r2 a z := by
  obtain ⟨p0, p1, p2⟩ := r_pos ha hz
  --> p0 : 0 < r0 a z;  p1 : 0 < r1 a z;  p2 : 0 < r2 a z
  obtain ⟨e0, e1, e2⟩ := r_sq ha hz
  --> e0 : rho a z ^ 2 + zz a z ^ 2 = r0 a z ^ 2;  e1 : rho a z ^ 2 + (zz a z - 1) ^ 2 = r1 a z ^ 2
  --> e2 : rho a z ^ 2 + (zz a z + a) ^ 2 = r2 a z ^ 2
  obtain ⟨c0, c1, c2⟩ := cyl_sq a φ (mer a z)
  --> c0 : ‖cyl φ (mer a z)‖ ^ 2 = (mer a z).1 ^ 2 + (mer a z).2 ^ 2
  --> c1 : ‖cyl φ (mer a z) - !₂[0, 0, 1]‖ ^ 2 = (mer a z).1 ^ 2 + ((mer a z).2 - 1) ^ 2
  --> c2 : ‖cyl φ (mer a z) + !₂[0, 0, a]‖ ^ 2 = (mer a z).1 ^ 2 + ((mer a z).2 + a) ^ 2
  exact ⟨(sq_eq_sq₀ (norm_nonneg _) p0.le).1 (c0.trans e0),
    (sq_eq_sq₀ (norm_nonneg _) p1.le).1 (c1.trans e1), (sq_eq_sq₀ (norm_nonneg _) p2.le).1 (c2.trans e2)⟩

lemma inv_pt (ha : 0 < a) (hz : z ∈ Sq) (φ : ℝ) : inv a (pt a φ z) = z := by
  obtain ⟨_, -, _, -⟩ := Sq_pos hz
  --> left✝¹ : 0 < z.1;  left✝ : 0 < z.2
  obtain ⟨e0, e1, e2⟩ := pt_norm ha hz φ
  --> e0 : ‖pt a φ z‖ = r0 a z;  e1 : ‖pt a φ z - !₂[0, 0, 1]‖ = r1 a z
  --> e2 : ‖pt a φ z + !₂[0, 0, a]‖ = r2 a z
  have : a * r1 a z + r2 a z + (1 + a) * r0 a z = 2 * a * (1 + a) / (a * z.1 + z.2) := by
    unfold r0 r1 r2; field_simp; /-> ⊢ a * (1 - z.1 + z.1 * z.2) + z.2 + (1 - z.2 + z.1 * z.2 + a * z.1) + (1 + a) * (1 - z.1 * z.2) = (1 + a) * 2 -/ ring
  rw [inv, e0, e1, e2, back, this]
  --> ⊢ ((1 + a + r2 a z - r1 a z) / (2 * a * (1 + a) / (a * z.1 + z.2)), a * (1 + a - r2 a z + r1 a z) / (2 * a * (1 + a) / (a * z.1 + z.2))) = z
  ext <;> (simp only [r1, r2]; field_simp; ring)

lemma mer_image (ha : 0 < a) : mer a '' Sq = Ioi 0 ×ˢ univ := by
  refine Subset.antisymm (image_subset_iff.2 fun z hz => ⟨rho_pos ha hz, trivial⟩) ?_
  --> ⊢ Ioi 0 ×ˢ univ ⊆ mer a '' Sq
  rintro ⟨p, h⟩ ⟨hp : 0 < p, -⟩
  --> p h : ℝ;  hp : 0 < p  ⊢ (p, h) ∈ mer a '' Sq
  have root (c : ℝ) : ∃ s, s ^ 2 = p ^ 2 + c ^ 2 ∧ 0 < s ∧ -s < c ∧ c < s :=
    ⟨√(p ^ 2 + c ^ 2), Real.sq_sqrt (by positivity), by positivity, Real.sq_lt.1 (by nlinarith)⟩
  obtain ⟨s0, e0, _, l0, u0⟩ := root h
  --> s0 : ℝ;  e0 : s0 ^ 2 = p ^ 2 + h ^ 2;  left✝ : 0 < s0;  l0 : -s0 < h;  u0 : h < s0
  obtain ⟨s1, e1, _, l1, u1⟩ := root (h - 1)
  --> s1 : ℝ;  e1 : s1 ^ 2 = p ^ 2 + (h - 1) ^ 2;  left✝ : 0 < s1;  l1 : -s1 < h - 1;  u1 : h - 1 < s1
  obtain ⟨s2, e2, _, l2, u2⟩ := root (h + a)
  --> s2 : ℝ;  e2 : s2 ^ 2 = p ^ 2 + (h + a) ^ 2;  left✝ : 0 < s2;  l2 : -s2 < h + a;  u2 : h + a < s2
  obtain ⟨E, hE⟩ : ∃ E, E = a * s1 + s2 + (1 + a) * s0 := ⟨_, rfl⟩
  have pE : 0 < E := by rw [hE]; /-> ⊢ 0 < a * s1 + s2 + (1 + a) * s0 -/ positivity
  have a1 : 0 < 1 + a := by positivity
  have t1 : s1 < 1 + a + s2 := lt_of_pow_lt_pow_left₀ 2 (by positivity)
    (by linarith [mul_lt_mul_of_pos_left l2 a1])
  have t2 : s2 < 1 + a + s1 := lt_of_pow_lt_pow_left₀ 2 (by positivity)
    (by linarith [mul_lt_mul_of_pos_left u1 a1])
  obtain ⟨z, ez⟩ : ∃ z : Pl, z = ((1 + a + s2 - s1) / E, a * (1 + a - s2 + s1) / E) := ⟨_, rfl⟩
  have hz : z ∈ Sq := ez ▸ ⟨⟨div_pos (by linarith) pE, (div_lt_one pE).2
    (by linarith [mul_lt_mul_of_pos_left (show 1 < s0 + s1 by linarith) a1])⟩,
    div_pos (mul_pos ha (by linarith)) pE, (div_lt_one pE).2
    (by linarith [mul_lt_mul_of_pos_left (show a < s0 + s2 by linarith) a1])⟩
  have S : a * z.1 + z.2 = 2 * a * (1 + a) / E := by rw [ez]; /-> ⊢ a * ((1 + a + s2 - s1) / E, a * (1 + a - s2 + s1) / E).1 + ((1 + a + s2 - s1) / E, a * (1 + a - s2 + s1) / E).2 = 2 * a * (1 + a) / E -/ ring
  have stewart : a * s1 ^ 2 + s2 ^ 2 - (1 + a) * (s0 ^ 2 + a) = 0 := by rw [e0, e1, e2]; /-> ⊢ a * (p ^ 2 + (h - 1) ^ 2) + (p ^ 2 + (h + a) ^ 2) - (1 + a) * (p ^ 2 + h ^ 2 + a) = 0 -/ ring
  have k : r0 a z = s0 + (a * s1 ^ 2 + s2 ^ 2 - (1 + a) * (s0 ^ 2 + a)) / (2 * E) ∧
      r1 a z = s1 - (a * s1 ^ 2 + s2 ^ 2 - (1 + a) * (s0 ^ 2 + a)) / (2 * E) := by
    rw [r0, r1, S, ez]
    --> ⊢ a * (1 - ((1 + a + s2 - s1) / E, a * (1 + a - s2 + s1) / E).1 * ((1 + a + s2 - s1) / E, a * (1 + a - s2 + s1) / E).2) / (2 * a * (1 + a) / E) = … ∧ (a * (1 - ((1 + a + s2 - s1) / E, a * (1 + a - s2 + s1) / E).1) + a * ((1 + a + s2 - s1) / E, a * (1 + a - s2 + s1) / E).1 * ((1 + a + s2 - s1) / E, a * (1 + a - s2 + s1) / E).2 + ((1 + a + s2 - s1) / E, a * (1 + a - s2 + s1) / E).2) / (2 * a * (1 + a) / E) = …
    constructor <;> (simp only; field_simp; rw [hE]; ring)
  obtain ⟨q0, q1, -⟩ := r_sq ha hz
  --> q0 : rho a z ^ 2 + zz a z ^ 2 = r0 a z ^ 2;  q1 : rho a z ^ 2 + (zz a z - 1) ^ 2 = r1 a z ^ 2
  simp only [k.1, k.2, stewart, zero_div, add_zero, sub_zero] at q0 q1
  --> q0 : rho a z ^ 2 + zz a z ^ 2 = s0 ^ 2;  q1 : rho a z ^ 2 + (zz a z - 1) ^ 2 = s1 ^ 2
  have hh : zz a z = h := by linarith
  exact ⟨z, hz, Prod.ext ((sq_eq_sq₀ (rho_pos ha hz).le hp.le).1 (by rw [hh] at q0; linarith)) hh⟩

lemma zz_der (ha : 0 < a) (hz : z ∈ Sq) : HasD (zz a) (zx a z) (zy a z) z := by
  obtain ⟨_, -, _, -⟩ := Sq_pos hz
  --> left✝¹ : 0 < z.1;  left✝ : 0 < z.2
  unfold zx zy zz; apply HasD.congr
  --> ⊢ HasD (fun z => a * ((a * z.1 - z.2) * (1 + z.1 * z.2) + 2 * (1 - a) * z.1 * z.2) / (a * z.1 + z.2) ^ 2) ?a ?b z
  · hd
  all_goals (norm_num; field_simp; try ring)
lemma rho_der (ha : 0 < a) (hz : z ∈ Sq) :
    HasD (rho a) (cr a z * px 1 a z.2 * zy a z) (-cr a z * px a 1 z.1 * zx a z) z := by
  obtain ⟨_, -, _, -⟩ := Sq_pos hz
  --> left✝¹ : 0 < z.1;  left✝ : 0 < z.2
  have : HasD (ww a) (4 * a / (a * z.1 + z.2) ^ 2 * px 1 a z.2 * zy a z)
      (-4 * a / (a * z.1 + z.2) ^ 2 * px a 1 z.1 * zx a z) z := by
    unfold ww px zx zy zz; apply HasD.congr
    --> ⊢ HasD (fun z => 4 * a ^ 2 * (z.1 * (1 - z.1) * (1 + a * z.1)) * (z.2 * (1 - z.2) * (a + 1 * z.2)) / (a * z.1 + z.2) ^ 4) ?a ?b z
    · hd
    all_goals (norm_num; field_simp; ring)
  have p := ww_pos ha hz
  --> p : 0 < ww a z
  apply (this.comp1 (Real.hasDerivAt_sqrt p.ne')).congr <;> (unfold cr rho; field_simp; ring)
lemma metric (ha : 0 < a) (hz : z ∈ Sq) :
    r0 a z * r1 a z * r2 a z = px a 1 z.1 * zx a z ^ 2 + px 1 a z.2 * zy a z ^ 2 := by
  obtain ⟨_, -, _, -⟩ := Sq_pos hz
  --> left✝¹ : 0 < z.1;  left✝ : 0 < z.2
  unfold px zx zy zz r0 r1 r2; field_simp; ring
lemma cr_sq (ha : 0 < a) (hz : z ∈ Sq) : cr a z ^ 2 * px a 1 z.1 * px 1 a z.2 = 1 := by
  obtain ⟨_, -, _, -⟩ := Sq_pos hz
  --> left✝¹ : 0 < z.1;  left✝ : 0 < z.2
  have := px_pos ha one_pos hz.1; have := px_pos one_pos ha hz.2
  --> this✝ : 0 < px a 1 z.1;  this : 0 < px 1 a z.2
  simp only [cr, div_pow, mul_pow, rho_sq ha hz, ww]; field_simp; /-> ⊢ 2 ^ 2 = 4 -/ ring

lemma cyl_eq (φ : ℝ) (w : Pl) : cyl φ w = w.1 • (Real.cos φ • EuclideanSpace.single 0 1 +
    Real.sin φ • EuclideanSpace.single 1 1) + w.2 • EuclideanSpace.single 2 1 := by
  ext i; /-> i : Fin 3  ⊢ (cyl φ w).ofLp i = (… + w.2 • EuclideanSpace.single 2 1).ofLp i -/ fin_cases i <;> simp [cyl]
@[fun_prop] lemma cyl_meas : Measurable fun p : ℝ × Pl => cyl p.1 p.2 := by
  simp only [cyl_eq]; /-> ⊢ Measurable fun p => p.2.1 • (Real.cos p.1 • EuclideanSpace.single 0 1 + Real.sin p.1 • EuclideanSpace.single 1 1) + p.2.2 • EuclideanSpace.single 2 1 -/ fun_prop
@[fun_prop] lemma mer_meas : Measurable (mer a) := by unfold mer rho ww zz px; /-> ⊢ Measurable fun z => (√(4 * a ^ 2 * (z.1 * (1 - z.1) * (1 + a * z.1)) * (z.2 * (1 - z.2) * (a + 1 * z.2)) / (a * z.1 + z.2) ^ 4), a * ((a * z.1 - z.2) * (1 + z.1 * z.2) + 2 * (1 - a) * z.1 * z.2) / (a * z.1 + z.2) ^ 2) -/ fun_prop
@[fun_prop] lemma pt_meas : Measurable fun p : ℝ × Pl => pt a p.1 p.2 := by unfold pt; /-> ⊢ Measurable fun p => cyl p.1 (mer a p.2) -/ fun_prop
@[fun_prop] lemma Jac_meas : Measurable (Jac a) := by unfold Jac r0 r1 r2; /-> ⊢ Measurable fun z => 2 * a * (a * (1 - z.1 * z.2) / (a * z.1 + z.2) * ((a * (1 - z.1) + a * z.1 * z.2 + z.2) / (a * z.1 + z.2)) * (a * (1 - z.2 + z.1 * z.2 + a * z.1) / (a * z.1 + z.2))) / (a * z.1 + z.2) ^ 2 -/ fun_prop

lemma lintegral_cyl {F : Space → ENNReal} (hF : Measurable F) : ∫⁻ x, F x =
    ∫⁻ φ in Ioo (-Real.pi) Real.pi, ∫⁻ w : Pl in Ioi 0 ×ˢ univ, ENNReal.ofReal w.1 * F (cyl φ w) := by
  have e : MeasurePreserving (fun p : ℝ × Pl => (!₂[p.2.1, p.2.2, p.1] : Space)) := by
    have := (PiLp.volume_preserving_toLp (Fin 3)).comp
      ((volume_preserving_piFinSuccAbove (fun _ : Fin 3 => ℝ) 2).symm.comp
      ((MeasurePreserving.id (volume : Measure ℝ)).prod (volume_preserving_finTwoArrow ℝ).symm))
    --> this : MeasurePreserving (WithLp.toLp 2 ∘ ⇑(MeasurableEquiv.piFinSuccAbove (fun x => ℝ) 2).symm ∘ Prod.map id ⇑MeasurableEquiv.finTwoArrow.symm) (volume.prod volume) volume
    refine this.congr (by fun_prop) (Eventually.of_forall fun p => ?_)
    --> p : ℝ × ℝ × ℝ
    --> ⊢ (WithLp.toLp 2 ∘ ⇑(MeasurableEquiv.piFinSuccAbove (fun x => ℝ) 2).symm ∘ Prod.map id ⇑MeasurableEquiv.finTwoArrow.symm) p = (fun p => !₂[p.2.1, p.2.2, p.1]) p
    ext i; /-> i : Fin 3  ⊢ (… p).ofLp i = ((fun p => !₂[p.2.1, p.2.2, p.1]) p).ofLp i -/ fin_cases i <;> rfl
  have polar (h : ℝ) : ∫⁻ p : Pl, F !₂[p.1, p.2, h] =
      ∫⁻ φ in Ioo (-Real.pi) Real.pi, ∫⁻ r in Ioi 0, ENNReal.ofReal r * F (cyl φ (r, h)) := by
    rw [← lintegral_comp_polarCoord_symm, polarCoord_target, Measure.volume_eq_prod,
      ← Measure.prod_restrict]
    --> ⊢ ∫⁻ (p : ℝ × ℝ), ENNReal.ofReal p.1 • F !₂[(↑polarCoord.symm p).1, (↑polarCoord.symm p).2, h] ∂(volume.restrict (Ioi 0)).prod (volume.restrict (Ioo (-Real.pi) Real.pi)) = …
    exact lintegral_prod_symm' (fun p : Pl => ENNReal.ofReal p.1 * F (cyl p.2 (p.1, h))) (by fun_prop)
  rw [← e.lintegral_comp hF, Measure.volume_eq_prod, lintegral_prod _ (by
    --> ⊢ AEMeasurable (fun a => F !₂[a.2.1, a.2.2, a.1]) (volume.prod volume)
    exact (hF.comp e.measurable).aemeasurable)]
  --> ⊢ ∫⁻ (x : ℝ) (y : Pl), F !₂[(x, y).2.1, (x, y).2.2, (x, y).1] = …
  simp only [polar]
  --> ⊢ ∫⁻ (x : ℝ), ∫⁻ (φ : ℝ) in Ioo (-Real.pi) Real.pi, ∫⁻ (r : ℝ) in Ioi 0, ENNReal.ofReal r * F (cyl φ (r, x)) = …
  rw [lintegral_lintegral_swap (Measurable.lintegral_prod_right (by fun_prop)).aemeasurable]
  --> ⊢ ∫⁻ (y : ℝ) in Ioo (-Real.pi) Real.pi, ∫⁻ (x : ℝ), ∫⁻ (r : ℝ) in Ioi 0, ENNReal.ofReal r * F (cyl y (r, x)) = …
  refine lintegral_congr fun φ => ?_
  --> φ : ℝ  ⊢ ∫⁻ (x : ℝ), ∫⁻ (r : ℝ) in Ioi 0, ENNReal.ofReal r * F (cyl φ (r, x)) = …
  rw [Measure.volume_eq_prod, ← Measure.prod_restrict, lintegral_prod_symm' _ (by fun_prop),
    Measure.restrict_univ]

lemma integral_pt (ha : 0 < a) {G : Space → ℝ} (hG : Measurable G) : ∫ x, G x =
    ∫ p, Jac a p.2 * G (pt a p.1 p.2)
      ∂(volume.restrict (Ioo (-Real.pi) Real.pi)).prod (volume.restrict Sq) := by
  have e : (volume : Measure Space) = Measure.map (fun p : ℝ × Pl => pt a p.1 p.2)
      (((volume.restrict (Ioo (-Real.pi) Real.pi)).prod (volume.restrict Sq)).withDensity
      fun p => ENNReal.ofReal (Jac a p.2)) := by
    refine Measure.ext_of_lintegral _ fun F hF => ?_
    --> F : Space → ENNReal;  hF : Measurable F  ⊢ ∫⁻ (a : Space), F a = ∫⁻ (a : Space), F a ∂…
    rw [lintegral_cyl hF, lintegral_map hF pt_meas,
      lintegral_withDensity_eq_lintegral_mul _ (by fun_prop) (by fun_prop), lintegral_prod _ (by fun_prop)]
    --> ⊢ ∫⁻ (φ : ℝ) in Ioo (-Real.pi) Real.pi, ∫⁻ (w : Pl) in Ioi 0 ×ˢ univ, ENNReal.ofReal w.1 * F (cyl φ w) = ∫⁻ (x : ℝ) in Ioo (-Real.pi) Real.pi, ∫⁻ (y : Pl) in Sq, ((fun p => ENNReal.ofReal (Jac a p.2)) * fun a_1 => F (pt a a_1.1 a_1.2)) (x, y)
    refine lintegral_congr fun φ => ?_
    --> φ : ℝ  ⊢ … = ∫⁻ (y : Pl) in Sq, … (φ, y)
    rw [← mer_image ha, lintegral_image_eq_lintegral_abs_det_fderiv_mul (f := mer a) volume Sq_meas
      (fun z hz => ((rho_der ha hz).1.prodMk (zz_der ha hz).1).hasFDerivWithinAt)
      (fun z hz w hw e => by rw [← inv_pt ha hz 0, ← inv_pt ha hw 0, pt, pt, e])]
    --> ⊢ ∫⁻ (x : Pl) in Sq, ENNReal.ofReal |((lin (cr a x * px 1 a x.2 * zy a x) (-cr a x * px a 1 x.1 * zx a x)).prod (lin (zx a x) (zy a x))).det| * (ENNReal.ofReal (mer a x).1 * F (cyl φ (mer a x))) = …
    refine setLIntegral_congr_fun Sq_meas fun z hz => ?_
    --> z : Pl;  hz : z ∈ Sq
    --> ⊢ ENNReal.ofReal |((lin (cr a z * px 1 a z.2 * zy a z) (-cr a z * px a 1 z.1 * zx a z)).prod (lin (zx a z) (zy a z))).det| * (ENNReal.ofReal (mer a z).1 * F (cyl φ (mer a z))) = … (φ, z)
    obtain ⟨_, -, _, -⟩ := Sq_pos hz
    --> left✝¹ : 0 < z.1;  left✝ : 0 < z.2
    have p := rho_pos ha hz
    --> p : 0 < rho a z
    have : cr a z * px 1 a z.2 * zy a z * zy a z - -cr a z * px a 1 z.1 * zx a z * zx a z =
        Jac a z / rho a z := by rw [Jac, metric ha hz, cr]; field_simp; /-> ⊢ px 1 a z.2 * zy a z ^ 2 - -(px a 1 z.1 * zx a z ^ 2) = px a 1 z.1 * zx a z ^ 2 + px 1 a z.2 * zy a z ^ 2 -/ ring
    simp only [det_lin, this, abs_of_pos (div_pos (Jac_pos ha hz) p), Pi.mul_apply, pt, mer]
    --> ⊢ ENNReal.ofReal (Jac a z / rho a z) * (ENNReal.ofReal (rho a z) * F (cyl φ (rho a z, zz a z))) = ENNReal.ofReal (Jac a z) * F (cyl φ (rho a z, zz a z))
    rw [← mul_assoc, ← ENNReal.ofReal_mul' p.le, div_mul_cancel₀ _ p.ne']
  rw [e, integral_map pt_meas.aemeasurable hG.aestronglyMeasurable,
    integral_withDensity_eq_integral_toReal_smul (by fun_prop) (by simp), Measure.prod_restrict]
  --> ⊢ ∫ (x : ℝ × Pl) in Ioo (-Real.pi) Real.pi ×ˢ Sq, (ENNReal.ofReal (Jac a x.2)).toReal • G (pt a x.1 x.2) ∂volume.prod volume = ∫ (p : ℝ × Pl) in Ioo (-Real.pi) Real.pi ×ˢ Sq, Jac a p.2 * G (pt a p.1 p.2) ∂volume.prod volume
  refine setIntegral_congr_fun (measurableSet_Ioo.prod Sq_meas) fun p hp => ?_
  --> p : ℝ × Pl;  hp : p ∈ Ioo (-Real.pi) Real.pi ×ˢ Sq
  --> ⊢ (ENNReal.ofReal (Jac a p.2)).toReal • G (pt a p.1 p.2) = Jac a p.2 * G (pt a p.1 p.2)
  simp [(Jac_pos ha hp.2).le]

variable {ψ : Space → ℝ}
/-- The derivative around the axis. -/
def around (ψ : Space → ℝ) (φ : ℝ) (x : Space) : ℝ :=
  -Real.sin φ * fderiv ℝ ψ x (EuclideanSpace.single 0 1) +
    Real.cos φ * fderiv ℝ ψ x (EuclideanSpace.single 1 1)

lemma kinetic (ha : 0 < a) (hz : z ∈ Sq) (hψ : Differentiable ℝ ψ) (φ : ℝ) :
    ∃ fx fy, HasD (fun z => ψ (pt a φ z) / (a * z.1 + z.2)) fx fy z ∧
      Jac a z * (gradSq ψ (pt a φ z) - around ψ φ (pt a φ z) ^ 2) / 2 =
      a * dens' a 0 z (ψ (pt a φ z) / (a * z.1 + z.2)) fx fy := by
  obtain ⟨_, -, _, -⟩ := Sq_pos hz
  --> left✝¹ : 0 < z.1;  left✝ : 0 < z.2
  obtain ⟨p, q, d, e⟩ : ∃ p q, HasD (fun w => ψ (cyl φ w)) p q (mer a z) ∧
      gradSq ψ (pt a φ z) - around ψ φ (pt a φ z) ^ 2 = p ^ 2 + q ^ 2 := by
    have := ((hasFDerivAt_fst (𝕜 := ℝ) (p := mer a z)).smul_const (Real.cos φ • EuclideanSpace.single 0 1 +
      Real.sin φ • EuclideanSpace.single 1 1 : Space)).fun_add
      (hasFDerivAt_snd.smul_const (EuclideanSpace.single 2 1))
    --> this : HasFDerivAt (fun i => i.1 • (Real.cos φ • EuclideanSpace.single 0 1 + Real.sin φ • EuclideanSpace.single 1 1) + i.2 • EuclideanSpace.single 2 1) ((ContinuousLinearMap.fst ℝ ℝ ℝ).smulRight (Real.cos φ • EuclideanSpace.single 0 1 + Real.sin φ • EuclideanSpace.single 1 1) + (ContinuousLinearMap.snd ℝ ℝ ℝ).smulRight (EuclideanSpace.single 2 1)) (mer a z)
    simp only [← cyl_eq] at this
    --> this : HasFDerivAt (fun i => cyl φ i) … (mer a z)
    refine ⟨_, _, .of ((hψ _).hasFDerivAt.comp _ this) rfl rfl, ?_⟩
    simp [gradSq, around, Fin.sum_univ_three, pt]
    linear_combination -(fderiv ℝ ψ (cyl φ (mer a z)) (EuclideanSpace.single 0 1) ^ 2 +
      fderiv ℝ ψ (cyl φ (mer a z)) (EuclideanSpace.single 1 1) ^ 2) * Real.sin_sq_add_cos_sq φ
  obtain ⟨X, Y, D, k⟩ : ∃ X Y, HasD (fun z => ψ (pt a φ z)) X Y z ∧
      r0 a z * r1 a z * r2 a z * (p ^ 2 + q ^ 2) = px a 1 z.1 * X ^ 2 + px 1 a z.2 * Y ^ 2 := by
    refine ⟨_, _, (rho_der ha hz).comp2 (zz_der ha hz) d, ?_⟩
    --> ⊢ … = px a 1 z.1 * (p * (cr a z * px 1 a z.2 * zy a z) + q * zx a z) ^ 2 + px 1 a z.2 * (p * (-cr a z * px a 1 z.1 * zx a z) + q * zy a z) ^ 2
    rw [metric ha hz]
    --> ⊢ (px a 1 z.1 * zx a z ^ 2 + px 1 a z.2 * zy a z ^ 2) * (p ^ 2 + q ^ 2) = …
    linear_combination -p ^ 2 * (px a 1 z.1 * zx a z ^ 2 + px 1 a z.2 * zy a z ^ 2) * cr_sq ha hz
  refine ⟨_, _, D.div (((HasD.const a).mul .fst).add .snd) (by positivity), ?_⟩
  --> ⊢ … = a * dens' a 0 z (ψ (pt a φ z) / (a * z.1 + z.2)) ((X * (a * z.1 + z.2) - ψ (pt a φ z) * (a * 1 + z.1 * 0 + 0)) / (a * z.1 + z.2) ^ 2) ((Y * (a * z.1 + z.2) - ψ (pt a φ z) * (a * 0 + z.1 * 0 + 1)) / (a * z.1 + z.2) ^ 2)
  calc _ = a / (a * z.1 + z.2) ^ 2 * (px a 1 z.1 * X ^ 2 + px 1 a z.2 * Y ^ 2) := by
        rw [e, ← k, Jac]; /-> ⊢ 2 * a * (r0 a z * r1 a z * r2 a z) / (a * z.1 + z.2) ^ 2 * (p ^ 2 + q ^ 2) / 2 = a / (a * z.1 + z.2) ^ 2 * (r0 a z * r1 a z * r2 a z * (p ^ 2 + q ^ 2)) -/ ring
    _ = _ := by simp only [dens', Sm, one_mul]; field_simp; /-> ⊢ (a * z.1 + z.2) ^ 2 * … = px a 1 z.1 * ((a * z.1 + z.2) * X - ψ (pt a φ z) * (a + z.1 * 0 + 0) + a * ψ (pt a φ z)) ^ 2 + px 1 a z.2 * ((a * z.1 + z.2) * Y - ψ (pt a φ z) * (0 * (a + z.1) + 1) + ψ (pt a φ z)) ^ 2 + (a * z.1 + z.2) ^ 2 * ψ (pt a φ z) ^ 2 * 0 * wq a 1 z -/ ring

/-- The problem's potential, with `arm` as a variable. -/
def pot (a q : ℝ) (x : Space) : ℝ :=
  q / (1 + a) * (a / ‖x - !₂[0, 0, 1]‖ + 1 / ‖x + !₂[0, 0, a]‖) - q / ‖x‖

lemma pot_pt (ha : 0 < a) (hz : z ∈ Sq) (q φ v fx fy : ℝ) :
    a * dens' a (2 * a * q) z (v / (a * z.1 + z.2)) fx fy =
      a * dens' a 0 z (v / (a * z.1 + z.2)) fx fy + Jac a z * pot a q (pt a φ z) * v ^ 2 := by
  obtain ⟨_, -, _, -⟩ := Sq_pos hz; obtain ⟨_, _, _⟩ := r_pos ha hz
  --> left✝³ : 0 < z.1;  left✝² : 0 < z.2;  left✝¹ : 0 < r0 a z;  left✝ : 0 < r1 a z;  right✝ : 0 < r2 a z
  obtain ⟨e0, e1, e2⟩ := pt_norm ha hz φ
  --> e0 : ‖pt a φ z‖ = r0 a z;  e1 : ‖pt a φ z - !₂[0, 0, 1]‖ = r1 a z
  --> e2 : ‖pt a φ z + !₂[0, 0, a]‖ = r2 a z
  have : Jac a z * pot a q (pt a φ z) = 2 * a * q / (a * z.1 + z.2) ^ 2 *
      (r0 a z * (a * r2 a z + r1 a z) / (1 + a) - r1 a z * r2 a z) := by
    rw [pot, e0, e1, e2, Jac]; /-> ⊢ 2 * a * (r0 a z * r1 a z * r2 a z) / (a * z.1 + z.2) ^ 2 * (q / (1 + a) * (a / r1 a z + 1 / r2 a z) - q / r0 a z) = … -/ field_simp
  simp only [this, dens', wq, Sm, one_mul, r0, r1, r2]; field_simp; ring

lemma gradSq_cont (h : ContDiff ℝ (⊤ : ℕ∞) ψ) : Continuous (gradSq ψ) := by
  have := h.continuous_fderiv (by simp)
  --> this : Continuous (fderiv ℝ ψ)
  unfold gradSq; /-> ⊢ Continuous fun x => ∑ k, (fderiv ℝ ψ x) (EuclideanSpace.single k 1) ^ 2 -/ fun_prop
lemma integrand_meas (h : ContDiff ℝ (⊤ : ℕ∞) ψ) (a q : ℝ) :
    Measurable fun x => gradSq ψ x / 2 + pot a q x * ψ x ^ 2 := by
  have := (gradSq_cont h).measurable; have := h.continuous.measurable
  --> this✝ : Measurable (gradSq ψ);  this : Measurable ψ
  unfold pot; /-> ⊢ Measurable fun x => gradSq ψ x / 2 + (q / (1 + a) * (a / ‖x - !₂[0, 0, 1]‖ + 1 / ‖x + !₂[0, 0, a]‖) - q / ‖x‖) * ψ x ^ 2 -/ fun_prop

lemma bd_compact (ha : 0 < a) {h : Space → ℝ} (c : Continuous h) (s : HasCompactSupport h) (φ : ℝ)
    (k : ℕ) : Bd Sq (fun z => h (pt a φ z) / (a * z.1 + z.2) ^ k) := by
  obtain ⟨C, hC⟩ := (s.mul_right (f' := fun x => ((‖x‖ + 1) / a) ^ k)).exists_bound_of_continuous
    (by fun_prop)
  --> C : ℝ;  hC : ∀ (x : Space), ‖(h * fun x => ((‖x‖ + 1) / a) ^ k) x‖ ≤ C
  have := c.measurable
  --> this : Measurable h
  refine ⟨by fun_prop, C, fun z hz => le_trans ?_ (hC (pt a φ z))⟩
  --> z : Pl;  hz : z ∈ Sq
  --> ⊢ |h (pt a φ z) / (a * z.1 + z.2) ^ k| ≤ ‖(h * fun x => ((‖x‖ + 1) / a) ^ k) (pt a φ z)‖
  obtain ⟨_, -, _, _⟩ := Sq_pos hz; obtain ⟨_, -⟩ := r_pos ha hz
  --> left✝² : 0 < z.1;  left✝¹ : 0 < z.2;  right✝ : 0 < 1 - z.2;  left✝ : 0 < r0 a z
  have : (a * z.1 + z.2)⁻¹ ≤ (r0 a z + 1) / a := by
    have : 0 ≤ a * z.1 * (1 - z.2) := by positivity
    rw [r0]; field_simp; /-> ⊢ a ≤ a * (1 - z.1 * z.2) + (a * z.1 + z.2) -/ linarith
  rw [Pi.mul_apply, (pt_norm ha hz φ).1, Real.norm_eq_abs, div_eq_mul_inv, ← inv_pow, abs_mul, abs_mul]
  --> ⊢ |h (pt a φ z)| * |(a * z.1 + z.2)⁻¹ ^ k| ≤ |h (pt a φ z)| * |((r0 a z + 1) / a) ^ k|
  gcongr

theorem energy_of_square (ha : 0 < a) {q : ℝ}
    (H : ∀ f fx fy, Adm f fx fy → 0 ≤ Q a 1 (2 * a * q) f fx fy) : EnergyAtLeast (pot a q) 0 := by
  intro ψ hψ hs
  --> ψ : Space → ℝ;  hψ : ContDiff ℝ (↑⊤) ψ;  hs : HasCompactSupport ψ
  --> ⊢ 0 * ∫ (x : Space), ψ x ^ 2 ≤ ∫ (x : Space), gradSq ψ x / 2 + pot a q x * ψ x ^ 2
  rw [zero_mul, integral_pt ha (integrand_meas hψ a q)]
  --> ⊢ 0 ≤ ∫ (p : ℝ × Pl), Jac a p.2 * (gradSq ψ (pt a p.1 p.2) / 2 + pot a q (pt a p.1 p.2) * ψ (pt a p.1 p.2) ^ 2) ∂(volume.restrict (Ioo (-Real.pi) Real.pi)).prod (volume.restrict Sq)
  by_contra neg
  --> neg : ¬0 ≤ ∫ (p : ℝ × Pl), Jac a p.2 * (gradSq ψ (pt a p.1 p.2) / 2 + pot a q (pt a p.1 p.2) * ψ (pt a p.1 p.2) ^ 2) ∂(volume.restrict (Ioo (-Real.pi) Real.pi)).prod (volume.restrict Sq)
  --> ⊢ False
  have i := Integrable.of_integral_ne_zero (not_le.1 neg).ne
  --> i : Integrable (fun a_1 => Jac a a_1.2 * (gradSq ψ (pt a a_1.1 a_1.2) / 2 + pot a q (pt a a_1.1 a_1.2) * ψ (pt a a_1.1 a_1.2) ^ 2)) ((volume.restrict (Ioo (-Real.pi) Real.pi)).prod (volume.restrict Sq))
  refine neg ?_
  --> ⊢ 0 ≤ ∫ (p : ℝ × Pl), Jac a p.2 * (gradSq ψ (pt a p.1 p.2) / 2 + pot a q (pt a p.1 p.2) * ψ (pt a p.1 p.2) ^ 2) ∂(volume.restrict (Ioo (-Real.pi) Real.pi)).prod (volume.restrict Sq)
  rw [integral_prod _ i]
  --> ⊢ 0 ≤ ∫ (x : ℝ) in Ioo (-Real.pi) Real.pi, ∫ (y : Pl) in Sq, Jac a (x, y).2 * (gradSq ψ (pt a (x, y).1 (x, y).2) / 2 + pot a q (pt a (x, y).1 (x, y).2) * ψ (pt a (x, y).1 (x, y).2) ^ 2)
  refine integral_nonneg_of_ae ?_
  --> ⊢ 0 ≤ᵐ[volume.restrict (Ioo (-Real.pi) Real.pi)] fun x => …
  filter_upwards [i.prod_right_ae] with φ iφ
  --> φ : ℝ
  --> iφ : Integrable (fun y => Jac a y * (gradSq ψ (pt a φ y) / 2 + pot a q (pt a φ y) * ψ (pt a φ y) ^ 2)) (volume.restrict Sq)
  --> ⊢ 0 φ ≤ ∫ (y : Pl) in Sq, Jac a y * (gradSq ψ (pt a φ y) / 2 + pot a q (pt a φ y) * ψ (pt a φ y) ^ 2)
  set f := fun z : Pl => ψ (pt a φ z) / (a * z.1 + z.2) with hf
  have k : ∀ z ∈ Sq, HasD f (fderiv ℝ f z (1, 0)) (fderiv ℝ f z (0, 1)) z ∧
      a * dens' a 0 z (f z) (fderiv ℝ f z (1, 0)) (fderiv ℝ f z (0, 1)) ≤
      Jac a z * gradSq ψ (pt a φ z) / 2 := by
    intro z hz
    --> z : Pl;  hz : z ∈ Sq
    obtain ⟨fx, fy, d, e⟩ := kinetic ha hz (hψ.differentiable (by simp)) φ
    --> fx fy : ℝ;  d : HasD (fun z => ψ (pt a φ z) / (a * z.1 + z.2)) fx fy z
    --> e : Jac a z * (gradSq ψ (pt a φ z) - around ψ φ (pt a φ z) ^ 2) / 2 = a * dens' a 0 z (ψ (pt a φ z) / (a * z.1 + z.2)) fx fy
    have : fderiv ℝ f z = lin fx fy := d.1.fderiv
    simp only [this, lin_apply, mul_one, mul_zero, add_zero, zero_add]
    --> ⊢ HasD f fx fy z ∧ a * dens' a 0 z (f z) fx fy ≤ Jac a z * gradSq ψ (pt a φ z) / 2
    exact ⟨d, e.ge.trans (by linarith [mul_nonneg (Jac_pos ha hz).le (sq_nonneg (around ψ φ (pt a φ z)))])⟩
  have b1 := bd_compact ha hψ.continuous hs φ 2
  --> b1 : Bd Sq fun z => ψ (pt a φ z) / (a * z.1 + z.2) ^ 2
  have b2 := bd_compact ha (gradSq_cont hψ) ((hs.fderiv ℝ).comp_left
    (g := fun L : Space →L[ℝ] ℝ => ∑ k, L (EuclideanSpace.single k 1) ^ 2) (by simp)) φ 5
  --> b2 : Bd Sq fun z => gradSq ψ (pt a φ z) / (a * z.1 + z.2) ^ 5
  have b : Bd Sq (fun z => (2 + 2 / a) * (gradSq ψ (pt a φ z) / (a * z.1 + z.2) ^ 5 *
      (a * (1 - z.1 * z.2) * (a * (1 - z.1) + a * z.1 * z.2 + z.2) * a * (1 - z.2 + z.1 * z.2 + a * z.1)) +
      (a ^ 2 * px a 1 z.1 + px 1 a z.2) * (ψ (pt a φ z) / (a * z.1 + z.2) ^ 2) ^ 2)) := by unfold px; /-> ⊢ Bd Sq fun z => (2 + 2 / a) * (… + (a ^ 2 * (z.1 * (1 - z.1) * (1 + a * z.1)) + z.2 * (1 - z.2) * (a + 1 * z.2)) * …) -/ bd
  have adm : Adm f (fun z => fderiv ℝ f z (1, 0)) (fun z => fderiv ℝ f z (0, 1)) := by
    refine .of (by simpa using bd_compact ha hψ.continuous hs φ 1) (measurable_fderiv_apply_const ℝ f _)
      (measurable_fderiv_apply_const ℝ f _) (fun z hz => (k z hz).1) b.hasInt.1 fun z hz => ?_
    --> z : Pl;  hz : z ∈ Sq
    --> ⊢ z.1 * (1 - z.1) * (fderiv ℝ f z) (1, 0) ^ 2 + z.2 * (1 - z.2) * (fderiv ℝ f z) (0, 1) ^ 2 ≤ (2 + 2 / a) * (gradSq ψ (pt a φ z) / (a * z.1 + z.2) ^ 5 * (a * (1 - z.1 * z.2) * (a * (1 - z.1) + a * z.1 * z.2 + z.2) * a * (1 - z.2 + z.1 * z.2 + a * z.1)) + (a ^ 2 * px a 1 z.1 + px 1 a z.2) * (ψ (pt a φ z) / (a * z.1 + z.2) ^ 2) ^ 2)
    obtain ⟨_, _, _, _⟩ := Sq_pos hz
    --> left✝² : 0 < z.1;  left✝¹ : 0 < 1 - z.1;  left✝ : 0 < z.2;  right✝ : 0 < 1 - z.2
    have := sub_nonneg.2 (k z hz).2
    --> this : 0 ≤ Jac a z * gradSq ψ (pt a φ z) / 2 - a * dens' a 0 z (f z) ((fderiv ℝ f z) (1, 0)) ((fderiv ℝ f z) (0, 1))
    generalize fderiv ℝ f z (1, 0) = X at this ⊢
    --> X : ℝ;  this : 0 ≤ Jac a z * gradSq ψ (pt a φ z) / 2 - a * dens' a 0 z (f z) X ((fderiv ℝ f z) (0, 1))
    --> ⊢ z.1 * (1 - z.1) * X ^ 2 + … ≤ …
    generalize fderiv ℝ f z (0, 1) = Y at this ⊢
    --> Y : ℝ;  this : 0 ≤ Jac a z * gradSq ψ (pt a φ z) / 2 - a * dens' a 0 z (f z) X Y
    --> ⊢ z.1 * (1 - z.1) * X ^ 2 + z.2 * (1 - z.2) * Y ^ 2 ≤ …
    have := px_pos ha one_pos hz.1; have := px_pos one_pos ha hz.2
    --> this✝ : 0 < px a 1 z.1;  this : 0 < px 1 a z.2
    have p : 0 ≤ (1 + 1 / a) * (2 / a * (Jac a z * gradSq ψ (pt a φ z) / 2 - a * dens' a 0 z (f z) X Y) +
      px a 1 z.1 * (X + 2 * a * f z / Sm a 1 z) ^ 2 + px 1 a z.2 * (Y + 2 * f z / Sm a 1 z) ^ 2) +
      z.1 * (1 - z.1) * (1 / a + (1 + a) * z.1) * X ^ 2 + z.2 * (1 - z.2) * (a + (1 + 1 / a) * z.2) * Y ^ 2 := by
      positivity
    refine sub_nonneg.1 (p.trans_eq ?_)
    --> ⊢ (1 + 1 / a) * (2 / a * (Jac a z * gradSq ψ (pt a φ z) / 2 - a * dens' a 0 z (f z) X Y) + px a 1 z.1 * (X + 2 * a * f z / Sm a 1 z) ^ 2 + px 1 a z.2 * (Y + 2 * f z / Sm a 1 z) ^ 2) + z.1 * (1 - z.1) * (1 / a + (1 + a) * z.1) * X ^ 2 + z.2 * (1 - z.2) * (a + (1 + 1 / a) * z.2) * Y ^ 2 = … - (z.1 * (1 - z.1) * X ^ 2 + z.2 * (1 - z.2) * Y ^ 2)
    simp only [dens', Sm, one_mul, hf, Jac, r0, r1, r2, px]; field_simp; ring
  refine (mul_nonneg ha.le (H _ _ _ adm)).trans (((adm.conformal ha _).smul a).le (.of iφ) fun z hz => ?_)
  --> z : Pl;  hz : z ∈ Sq
  --> ⊢ a * dens' a (2 * a * q) z (f z) ((fderiv ℝ f z) (1, 0)) ((fderiv ℝ f z) (0, 1)) ≤ Jac a z * (gradSq ψ (pt a φ z) / 2 + pot a q (pt a φ z) * ψ (pt a φ z) ^ 2)
  refine (pot_pt ha hz q φ _ _ _).trans_le ?_
  --> ⊢ a * dens' a 0 z (ψ (pt a φ z) / (a * z.1 + z.2)) ((fderiv ℝ f z) (1, 0)) ((fderiv ℝ f z) (0, 1)) + Jac a z * pot a q (pt a φ z) * ψ (pt a φ z) ^ 2 ≤ …
  linear_combination (k z hz).2
end

end
end Quad

/-! ## From the square to space: smoothing and cutting off a trial function -/
namespace Quad
open Set Filter Topology
noncomputable section

/-- Cutoffs with bounded energy: the axis has no capacity. -/
lemma cutoffs : ∃ (c : ℕ → ℝ → ℝ) (B : ℝ → ℝ), IntegrableOn B (Ioo 0 1) ∧
    (∀ n, ContDiff ℝ (⊤ : ℕ∞) (c n) ∧ ∃ K ⊆ Ioo (0:ℝ) 1, IsCompact K ∧ ∀ x ∉ K, c n x = 0) ∧
    ∀ x ∈ Ioo (0:ℝ) 1, (∀ n, |c n x| ≤ 1 ∧ x * (1 - x) * deriv (c n) x ^ 2 ≤ B x) ∧
      Tendsto (fun n => c n x) atTop (𝓝 1) ∧ Tendsto (fun n => deriv (c n) x) atTop (𝓝 0) := by
  let b : ContDiffBump (0:ℝ) := ⟨1, 2, one_pos, one_lt_two⟩
  have sb : ContDiff ℝ (⊤ : ℕ∞) b := b.contDiff
  have cb := sb.continuous_deriv (by simp)
  --> cb : Continuous (deriv ↑b)
  obtain ⟨C, hC⟩ := (b.hasCompactSupport.deriv.mul_right
    (f' := fun u => deriv b u * (1 + u ^ 2))).exists_bound_of_continuous (by fun_prop)
  --> C : ℝ;  hC : ∀ (x : ℝ), ‖(deriv ↑b * fun u => deriv (↑b) u * (1 + u ^ 2)) x‖ ≤ C
  set l : ℝ → ℝ := fun x => Real.log (x / (1 - x)) with hl
  have dl : ∀ x ∈ Ioo (0:ℝ) 1, HasDerivAt l (1 / (x * (1 - x))) x := fun x hx => by
    --> x : ℝ;  hx : x ∈ Ioo 0 1  ⊢ HasDerivAt l (1 / (x * (1 - x))) x
    have := hx.1; have h := sub_pos.2 hx.2
    --> this : 0 < x;  h : 0 < 1 - x
    exact (((hasDerivAt_id' x).fun_div ((hasDerivAt_id' x).const_sub 1) h.ne').log
      (by positivity)).congr_deriv (by field_simp; /-> ⊢ 1 - x - -x = 1 -/ ring)
  have li : ∀ x ∈ Ioo (0:ℝ) 1, Real.exp (l x) / (1 + Real.exp (l x)) = x := fun x hx => by
    --> x : ℝ;  hx : x ∈ Ioo 0 1  ⊢ Real.exp (l x) / (1 + Real.exp (l x)) = x
    have := hx.1; have h := sub_pos.2 hx.2
    --> this : 0 < x;  h : 0 < 1 - x
    rw [Real.exp_log (by positivity), div_eq_iff (by positivity)]; field_simp; /-> ⊢ 1 = 1 - x + x -/ ring
  set c : ℕ → ℝ → ℝ := fun n => (Ioo 0 1).indicator fun x => b (l x * (1 / (n + 1))) with hc
  have near (n : ℕ) {x : ℝ} (hx : x ∈ Ioo (0:ℝ) 1) : c n =ᶠ[𝓝 x] fun x => b (l x * (1 / (n + 1))) :=
    eventually_of_mem (isOpen_Ioo.mem_nhds hx) fun y hy => indicator_of_mem hy _
  refine ⟨c, fun x => |1 / (x * (1 - x))| • (C * (1 + l x ^ 2)⁻¹), ?_, fun n => ?_, fun x hx => ?_⟩
  --> ⊢ IntegrableOn (fun x => |1 / (x * (1 - x))| • (C * (1 + l x ^ 2)⁻¹)) (Ioo 0 1) volume
  · exact (integrableOn_image_iff_integrableOn_abs_deriv_smul measurableSet_Ioo
      (fun x hx => (dl x hx).hasDerivWithinAt) (fun x hx y hy e => by rw [← li x hx, e, li y hy]) _).1
      (integrable_inv_one_add_sq.const_mul C).integrableOn
  --> n : ℕ  ⊢ ContDiff ℝ (↑⊤) (c n) ∧ ∃ K ⊆ Ioo 0 1, IsCompact K ∧ ∀ x ∉ K, c n x = 0
  · obtain ⟨K, sub, cK, zero⟩ : ∃ K ⊆ Ioo (0:ℝ) 1, IsCompact K ∧ ∀ x ∉ K, c n x = 0 := by
      refine ⟨(fun u => Real.exp (u * (n + 1)) / (1 + Real.exp (u * (n + 1)))) '' tsupport b,
        image_subset_iff.2 fun u _ => ⟨by positivity, (div_lt_one (by positivity)).2 (by simp)⟩,
        IsCompact.image b.hasCompactSupport (by fun_prop (disch := intros; positivity)), fun x hx => ?_⟩
      --> x : ℝ;  hx : x ∉ (fun u => Real.exp (u * (↑n + 1)) / (1 + Real.exp (u * (↑n + 1)))) '' tsupport ↑b
      refine indicator_apply_eq_zero.2 fun h => image_eq_zero_of_notMem_tsupport fun k => hx ⟨_, k, ?_⟩
      --> h : x ∈ Ioo 0 1;  k : l x * (1 / (↑n + 1)) ∈ tsupport ↑b
      --> ⊢ (fun u => Real.exp (u * (↑n + 1)) / (1 + Real.exp (u * (↑n + 1)))) (l x * (1 / (↑n + 1))) = x
      have : l x * (1 / (n + 1)) * (n + 1) = l x := by field_simp
      simp only [this, li x h]
    refine ⟨contDiff_iff_contDiffAt.2 fun x => ?_, K, sub, cK, zero⟩
    --> x : ℝ  ⊢ ContDiffAt ℝ (↑⊤) (c n) x
    by_cases hx : x ∈ K
    --> hx : x ∈ K
    · have := (sub hx).1; have := sub_pos.2 (sub hx).2
      --> this✝ : 0 < x;  this : 0 < 1 - x
      refine (sb.contDiffAt.comp x (f := fun x => Real.log (x / (1 - x)) * (1 / (n + 1)))
        ?_).congr_of_eventuallyEq (near n (sub hx))
      --> ⊢ ContDiffAt ℝ (↑⊤) (fun x => Real.log (x / (1 - x)) * (1 / (↑n + 1))) x
      fun_prop (disch := positivity)
    --> hx : x ∉ K
    · exact contDiffAt_const.congr_of_eventuallyEq
        (eventually_of_mem (cK.isClosed.isOpen_compl.mem_nhds hx) zero)
  --> x : ℝ;  hx : x ∈ Ioo 0 1
  --> ⊢ (∀ (n : ℕ), |c n x| ≤ 1 ∧ x * (1 - x) * deriv (c n) x ^ 2 ≤ (fun x => |1 / (x * (1 - x))| • (C * (1 + l x ^ 2)⁻¹)) x) ∧ …
  have := hx.1; have := sub_pos.2 hx.2
  --> this✝ : 0 < x;  this : 0 < 1 - x
  have d (n : ℕ) : deriv (c n) x = deriv b (l x * (1 / (n + 1))) * (1 / (x * (1 - x)) * (1 / (n + 1))) :=
    (((sb.differentiable (by simp) _).hasDerivAt.comp x
      ((dl x hx).mul_const _)).congr_of_eventuallyEq (near n hx)).deriv
  have t := tendsto_one_div_add_atTop_nhds_zero_nat (𝕜 := ℝ)
  --> t : Tendsto (fun n => 1 / (↑n + 1)) atTop (𝓝 0)
  simp only [d, fun n => (near n hx).eq_of_nhds]
  --> ⊢ (∀ (n : ℕ), |↑b (l x * (1 / (↑n + 1)))| ≤ 1 ∧ x * (1 - x) * (deriv (↑b) (l x * (1 / (↑n + 1))) * (1 / (x * (1 - x)) * (1 / (↑n + 1)))) ^ 2 ≤ …) ∧ Tendsto (fun n => ↑b (l x * (1 / (↑n + 1)))) atTop (𝓝 1) ∧ Tendsto (fun n => deriv (↑b) (l x * (1 / (↑n + 1))) * (1 / (x * (1 - x)) * (1 / (↑n + 1)))) atTop (𝓝 0)
  refine ⟨fun n => ⟨(abs_of_nonneg b.nonneg).trans_le b.le_one, ?_⟩, ?_, ?_⟩
  --> n : ℕ
  --> ⊢ x * (1 - x) * (deriv (↑b) (l x * (1 / (↑n + 1))) * (1 / (x * (1 - x)) * (1 / (↑n + 1)))) ^ 2 ≤ |1 / (x * (1 - x))| • (C * (1 + l x ^ 2)⁻¹)
  · have e : (1 / (n + 1 : ℝ)) ^ 2 ≤ 1 := pow_le_one₀ (by positivity) (div_le_self zero_le_one (by simp))
    generalize (1 / (n + 1 : ℝ)) = r at e ⊢
    --> r : ℝ;  e : r ^ 2 ≤ 1  ⊢ x * (1 - x) * (deriv (↑b) (l x * r) * (1 / (x * (1 - x)) * r)) ^ 2 ≤ …
    have k := (le_abs_self _).trans (hC (l x * r))
    --> k : (deriv ↑b * fun u => deriv (↑b) u * (1 + u ^ 2)) (l x * r) ≤ C
    rw [Pi.mul_apply] at k
    --> k : deriv (↑b) (l x * r) * (deriv (↑b) (l x * r) * (1 + (l x * r) ^ 2)) ≤ C
    rw [abs_of_pos (by positivity), smul_eq_mul]
    --> ⊢ x * (1 - x) * (deriv (↑b) (l x * r) * (1 / (x * (1 - x)) * r)) ^ 2 ≤ 1 / (x * (1 - x)) * (C * (1 + l x ^ 2)⁻¹)
    field_simp
    --> ⊢ r ^ 2 * deriv (↑b) (l x * r) ^ 2 * (1 + l x ^ 2) ≤ C
    nlinarith [mul_le_mul_of_nonneg_left e (sq_nonneg (deriv b (l x * r)))]
  --> ⊢ Tendsto (fun n => ↑b (l x * (1 / (↑n + 1)))) atTop (𝓝 1)
  · simpa [b.one_of_mem_closedBall (Metric.mem_closedBall_self zero_le_one), Function.comp_def]
      using (sb.continuous.tendsto _).comp (t.const_mul (l x))
  --> ⊢ Tendsto (fun n => deriv (↑b) (l x * (1 / (↑n + 1))) * (1 / (x * (1 - x)) * (1 / (↑n + 1)))) atTop (𝓝 0)
  · simpa using ((cb.tendsto _).comp (t.const_mul (l x))).mul (t.const_mul (1 / (x * (1 - x))))

def Dx (f : Pl → ℝ) (z : Pl) : ℝ := fderiv ℝ f z (1, 0)
def Dy (f : Pl → ℝ) (z : Pl) : ℝ := fderiv ℝ f z (0, 1)
def Pos (a g : ℝ) (f : Pl → ℝ) : Prop := 0 ≤ Q a 1 g f (Dx f) (Dy f)

variable {a g : ℝ} {f : Pl → ℝ} {z : Pl}
lemma HasD.eq {p q : ℝ} (h : HasD f p q z) : Dx f z = p ∧ Dy f z = q := by simp [Dx, Dy, h.1.fderiv]
lemma hasD_of (h : DifferentiableAt ℝ f z) : HasD f (Dx f z) (Dy f z) z := .of h.hasFDerivAt rfl rfl
lemma bd_cont (h : Continuous f) : Bd Sq f := by
  obtain ⟨C, hC⟩ := ((isCompact_Icc (a := (0:ℝ)) (b := 1)).prod
    (isCompact_Icc (a := (0:ℝ)) (b := 1))).exists_bound_of_continuousOn h.continuousOn
  --> C : ℝ;  hC : ∀ x ∈ Icc 0 1 ×ˢ Icc 0 1, ‖f x‖ ≤ C
  exact ⟨h.measurable, C, fun z hz => hC z ⟨Ioo_subset_Icc_self hz.1, Ioo_subset_Icc_self hz.2⟩⟩
lemma adm_smooth (h : ContDiff ℝ (⊤ : ℕ∞) f) : Adm f (Dx f) (Dy f) := by
  have := h.continuous_fderiv (by simp)
  --> this : Continuous (fderiv ℝ f)
  exact .of (bd_cont h.continuous) (measurable_fderiv_apply_const ℝ f _) (measurable_fderiv_apply_const ℝ f _)
    (fun z _ => hasD_of (h.differentiable (by simp) z)) (bd_cont (by unfold Dx Dy; fun_prop)).hasInt.1
    fun _ _ => le_rfl

lemma pos_limit (ha : 0 < a) {F : ℕ → Pl → ℝ} {B : Pl → ℝ} (m : ∀ n, Measurable (F n))
    (P : ∀ n, Pos a g (F n)) (hB : Integrable B (volume.restrict Sq))
    (le : ∀ n, ∀ z ∈ Sq,
      z.1 * (1 - z.1) * Dx (F n) z ^ 2 + z.2 * (1 - z.2) * Dy (F n) z ^ 2 + F n z ^ 2 ≤ B z)
    (t : ∀ z ∈ Sq, Tendsto (fun n => F n z) atTop (𝓝 (f z)) ∧
      Tendsto (fun n => Dx (F n) z) atTop (𝓝 (Dx f z)) ∧ Tendsto (fun n => Dy (F n) z) atTop (𝓝 (Dy f z))) :
    Pos a g f := by
  obtain ⟨mU, C, hC⟩ := bd_pot ha one_pos g
  --> mU : Measurable fun z => Sm a 1 z + g * wq a 1 z;  C : ℝ
  --> hC : ∀ z ∈ Sq, |Sm a 1 z + g * wq a 1 z| ≤ C
  refine ge_of_tendsto' (tendsto_integral_of_dominated_convergence _ (fun n => ?_)
    (hB.const_mul (1 + a + C)) (fun n => ae_restrict_of_forall_mem Sq_meas fun z hz => ?_)
    (ae_restrict_of_forall_mem Sq_meas fun z hz => ?_)) P
  --> n : ℕ
  --> ⊢ AEStronglyMeasurable (fun a_1 => dens a 1 g a_1 (F n a_1) (Dx (F n) a_1) (Dy (F n) a_1)) (volume.restrict Sq)
  · have := m n
    --> this : Measurable (F n)
    apply Measurable.aestronglyMeasurable; unfold dens px Dx Dy wq Sm; /-> ⊢ Measurable fun a_1 => a_1.1 * (1 - a_1.1) * (1 + a * a_1.1) * (fderiv ℝ (F n) a_1) (1, 0) ^ 2 + a_1.2 * (1 - a_1.2) * (a + 1 * a_1.2) * (fderiv ℝ (F n) a_1) (0, 1) ^ 2 + (a * a_1.1 + 1 * a_1.2 + g * (1 - 2 * (a_1.1 / (a * a_1.1 + 1 * a_1.2)) * (a_1.2 / (a * a_1.1 + 1 * a_1.2)) * (3 * a * 1 + a * 1 * a_1.1 * a_1.2 + (a - 1) * (a * a_1.1 - 1 * a_1.2)))) * F n a_1 ^ 2 -/ fun_prop
  --> n : ℕ;  z : Pl;  hz : z ∈ Sq  ⊢ ‖dens a 1 g z (F n z) (Dx (F n) z) (Dy (F n) z)‖ ≤ (1 + a + C) * B z
  · obtain ⟨_, _, _, _⟩ := Sq_pos hz
    --> left✝² : 0 < z.1;  left✝¹ : 0 < 1 - z.1;  left✝ : 0 < z.2;  right✝ : 0 < 1 - z.2
    have c0 := (abs_nonneg _).trans (hC z hz)
    --> c0 : 0 ≤ C
    refine le_trans ?_ (mul_le_mul_of_nonneg_left (le n z hz) (by positivity))
    --> ⊢ … ≤ (1 + a + C) * (z.1 * (1 - z.1) * Dx (F n) z ^ 2 + z.2 * (1 - z.2) * Dy (F n) z ^ 2 + F n z ^ 2)
    refine (abs_add_le _ _).trans ?_
    --> ⊢ |px a 1 z.1 * Dx (F n) z ^ 2 + px 1 a z.2 * Dy (F n) z ^ 2| + |(Sm a 1 z + g * wq a 1 z) * F n z ^ 2| ≤ …
    rw [abs_of_nonneg (by unfold px; positivity), abs_mul, abs_sq, px, px]
    --> ⊢ z.1 * (1 - z.1) * (1 + a * z.1) * Dx (F n) z ^ 2 + z.2 * (1 - z.2) * (a + 1 * z.2) * Dy (F n) z ^ 2 + |Sm a 1 z + g * wq a 1 z| * F n z ^ 2 ≤ …
    have : 0 ≤ (C + a * (1 - z.1)) * z.1 * (1 - z.1) * Dx (F n) z ^ 2 +
      (C + (1 - z.2)) * z.2 * (1 - z.2) * Dy (F n) z ^ 2 + (1 + a) * F n z ^ 2 := by positivity
    linarith [mul_le_mul_of_nonneg_right (hC z hz) (sq_nonneg (F n z))]
  --> z : Pl;  hz : z ∈ Sq
  --> ⊢ Tendsto (fun n => dens a 1 g z (F n z) (Dx (F n) z) (Dy (F n) z)) atTop (𝓝 (dens a 1 g z (f z) (Dx f z) (Dy f z)))
  · obtain ⟨t0, t1, t2⟩ := t z hz
    --> t0 : Tendsto (fun n => F n z) atTop (𝓝 (f z));  t1 : Tendsto (fun n => Dx (F n) z) atTop (𝓝 (Dx f z))
    --> t2 : Tendsto (fun n => Dy (F n) z) atTop (𝓝 (Dy f z))
    exact (((t1.pow 2).const_mul _).add ((t2.pow 2).const_mul _)).add ((t0.pow 2).const_mul _)

lemma pos_cutoff (ha : 0 < a) (k : ℕ∞) {fx fy : Pl → ℝ} (adm : Adm f fx fy)
    (h : ∀ z ∈ Sq, ContDiffAt ℝ k f z ∧ HasD f (fx z) (fy z) z)
    (P : ∀ F : Pl → ℝ, ContDiff ℝ k F → ∀ K ⊆ Sq, IsCompact K → (∀ z ∉ K, F z = 0) → Pos a g F) :
    Pos a g f := by
  obtain ⟨c, B, iB, hc, lim⟩ := cutoffs
  --> c : ℕ → ℝ → ℝ;  B : ℝ → ℝ;  iB : IntegrableOn B (Ioo 0 1) volume
  --> hc : ∀ (n : ℕ), ContDiff ℝ (↑⊤) (c n) ∧ ∃ K ⊆ Ioo 0 1, IsCompact K ∧ ∀ x ∉ K, c n x = 0
  --> lim : ∀ x ∈ Ioo 0 1, (∀ (n : ℕ), |c n x| ≤ 1 ∧ x * (1 - x) * deriv (c n) x ^ 2 ≤ B x) ∧ Tendsto (fun n => c n x) atTop (𝓝 1) ∧ Tendsto (fun n => deriv (c n) x) atTop (𝓝 0)
  have d (n : ℕ) {z : Pl} (hz : z ∈ Sq) :=
    (((HasD.fst.comp1 ((hc n).1.differentiable (by simp) _).hasDerivAt).mul
      (HasD.snd.comp1 ((hc n).1.differentiable (by simp) _).hasDerivAt)).mul (h z hz).2).eq
  --> d : ∀ (n : ℕ) {z : Pl}, z ∈ Sq → Dx (fun z => c n z.1 * c n z.2 * f z) z = c n z.1 * c n z.2 * fx z + f z * (c n z.1 * (deriv (c n) z.2 * 0) + c n z.2 * (deriv (c n) z.1 * 1)) ∧ Dy (fun z => c n z.1 * c n z.2 * f z) z = c n z.1 * c n z.2 * fy z + f z * (c n z.1 * (deriv (c n) z.2 * 1) + c n z.2 * (deriv (c n) z.1 * 0))
  have i := HasInt.prod iB (integrable_const 1)
  --> i : HasInt (fun z => B z.1 * 1) ((∫ (x : ℝ) in Ioo 0 1, B x) * ∫ (x : ℝ) in Ioo 0 1, 1)
  have i1 := HasInt.of ((adm.x.bdd.pow 2).mul_int ((i.add i.swap).add (Bd.const 1).hasInt).1)
  --> i1 : HasInt (fun z => f z ^ 2 * (B z.1 * 1 + B (Prod.swap z).1 * 1 + 1)) (∫ (z : Pl) in Sq, f z ^ 2 * (B z.1 * 1 + B (Prod.swap z).1 * 1 + 1))
  refine pos_limit ha (F := fun n z => c n z.1 * c n z.2 * f z) (fun n => ?_) (fun n => ?_)
    ((((HasInt.of adm.x.en).add (HasInt.of adm.y.en).swap).add i1).smul 2).1 (fun n z hz => ?_) fun z hz => ?_
  --> n : ℕ  ⊢ Measurable fun z => c n z.1 * c n z.2 * f z
  · have := (hc n).1.continuous.measurable; have := adm.x.bdd.meas; /-> this✝ : Measurable (c n);  this : Measurable f -/ fun_prop
  --> n : ℕ  ⊢ Pos a g fun z => c n z.1 * c n z.2 * f z
  · obtain ⟨s, K, sub, cK, zero⟩ := hc n
    --> s : ContDiff ℝ (↑⊤) (c n);  K : Set ℝ;  sub : K ⊆ Ioo 0 1;  cK : IsCompact K
    --> zero : ∀ x ∉ K, c n x = 0
    have zero' : ∀ z ∉ K ×ˢ K, c n z.1 * c n z.2 * f z = 0 := fun z hz => by
      --> z : ℝ × ℝ;  hz : z ∉ K ×ˢ K  ⊢ c n z.1 * c n z.2 * f z = 0
      rcases not_and_or.1 hz with h | h <;> simp [zero _ h]
    refine P _ (contDiff_iff_contDiffAt.2 fun z => ?_) _ (prod_mono sub sub) (cK.prod cK) zero'
    --> z : Pl  ⊢ ContDiffAt ℝ (↑k) (fun z => c n z.1 * c n z.2 * f z) z
    by_cases hz : z ∈ K ×ˢ K
    --> hz : z ∈ K ×ˢ K
    · have : ContDiff ℝ k (c n) := s.of_le (by simp)
      exact ContDiffAt.mul (by fun_prop) (h z (prod_mono sub sub hz)).1
    --> hz : z ∉ K ×ˢ K
    · exact contDiffAt_const.congr_of_eventuallyEq
        (eventually_of_mem ((cK.prod cK).isClosed.isOpen_compl.mem_nhds hz) zero')
  --> n : ℕ;  z : Pl;  hz : z ∈ Sq
  --> ⊢ z.1 * (1 - z.1) * Dx (fun z => c n z.1 * c n z.2 * f z) z ^ 2 + z.2 * (1 - z.2) * Dy (fun z => c n z.1 * c n z.2 * f z) z ^ 2 + (c n z.1 * c n z.2 * f z) ^ 2 ≤ 2 * (z.1 * (1 - z.1) * fx z ^ 2 + (Prod.swap z).1 * (1 - (Prod.swap z).1) * fy (Prod.swap z).swap ^ 2 + f z ^ 2 * (B z.1 * 1 + B (Prod.swap z).1 * 1 + 1))
  · have one {m u v u' b : ℝ} (F X : ℝ) (hm : 0 ≤ m) (hu : |u| ≤ 1) (hv : |v| ≤ 1) (hb : m * u' ^ 2 ≤ b) :
        m * (v * (u * X + F * u')) ^ 2 + (u * v * F) ^ 2 ≤ 2 * (m * X ^ 2 + F ^ 2 * b) + F ^ 2 := by
      rw [← sq_le_one_iff_abs_le_one] at hu hv
      --> hu : u ^ 2 ≤ 1;  hv : v ^ 2 ≤ 1
      calc _ ≤ v ^ 2 * (2 * (u ^ 2 * (m * X ^ 2) + F ^ 2 * (m * u' ^ 2)) + u ^ 2 * F ^ 2) := by
            linarith [mul_nonneg hm (sq_nonneg (v * (u * X - F * u')))]
        _ ≤ 1 * (2 * (1 * (m * X ^ 2) + F ^ 2 * b) + 1 * F ^ 2) := by gcongr
        _ = _ := by ring
    obtain ⟨_, _, _, _⟩ := Sq_pos hz
    --> left✝² : 0 < z.1;  left✝¹ : 0 < 1 - z.1;  left✝ : 0 < z.2;  right✝ : 0 < 1 - z.2
    obtain ⟨x1, x2⟩ := (lim _ hz.1).1 n; obtain ⟨y1, y2⟩ := (lim _ hz.2).1 n
    --> x1 : |c n z.1| ≤ 1;  x2 : z.1 * (1 - z.1) * deriv (c n) z.1 ^ 2 ≤ B z.1;  y1 : |c n z.2| ≤ 1
    --> y2 : z.2 * (1 - z.2) * deriv (c n) z.2 ^ 2 ≤ B z.2
    simp only [d n hz, Prod.swap_swap, Prod.fst_swap]
    --> ⊢ z.1 * (1 - z.1) * (c n z.1 * c n z.2 * fx z + f z * (c n z.1 * (deriv (c n) z.2 * 0) + c n z.2 * (deriv (c n) z.1 * 1))) ^ 2 + z.2 * (1 - z.2) * (c n z.1 * c n z.2 * fy z + f z * (c n z.1 * (deriv (c n) z.2 * 1) + c n z.2 * (deriv (c n) z.1 * 0))) ^ 2 + (c n z.1 * c n z.2 * f z) ^ 2 ≤ 2 * (z.1 * (1 - z.1) * fx z ^ 2 + z.2 * (1 - z.2) * fy z ^ 2 + f z ^ 2 * (B z.1 * 1 + B z.2 * 1 + 1))
    linarith [one (f z) (fx z) (by positivity) x1 y1 x2, one (f z) (fy z) (by positivity) y1 x1 y2,
      sq_nonneg (c n z.1 * c n z.2 * f z)]
  --> z : Pl;  hz : z ∈ Sq
  --> ⊢ Tendsto (fun n => c n z.1 * c n z.2 * f z) atTop (𝓝 (f z)) ∧ Tendsto (fun n => Dx (fun z => c n z.1 * c n z.2 * f z) z) atTop (𝓝 (Dx f z)) ∧ Tendsto (fun n => Dy (fun z => c n z.1 * c n z.2 * f z) z) atTop (𝓝 (Dy f z))
  · obtain ⟨-, x1, x2⟩ := lim _ hz.1; obtain ⟨-, y1, y2⟩ := lim _ hz.2
    --> x1 : Tendsto (fun n => c n z.1) atTop (𝓝 1);  x2 : Tendsto (fun n => deriv (c n) z.1) atTop (𝓝 0)
    --> y1 : Tendsto (fun n => c n z.2) atTop (𝓝 1);  y2 : Tendsto (fun n => deriv (c n) z.2) atTop (𝓝 0)
    simp only [fun n => d n hz, (h z hz).2.eq]
    --> ⊢ … ∧ Tendsto (fun n => c n z.1 * c n z.2 * fx z + f z * (c n z.1 * (deriv (c n) z.2 * 0) + c n z.2 * (deriv (c n) z.1 * 1))) atTop (𝓝 (fx z)) ∧ Tendsto (fun n => c n z.1 * c n z.2 * fy z + f z * (c n z.1 * (deriv (c n) z.2 * 1) + c n z.2 * (deriv (c n) z.1 * 0))) atTop (𝓝 (fy z))
    exact ⟨by simpa using (x1.mul y1).mul_const (f z),
      by simpa using ((x1.mul y1).mul_const (fx z)).add ((y1.mul x2).const_mul (f z)),
      by simpa using ((x1.mul y1).mul_const (fy z)).add ((x1.mul y2).const_mul (f z))⟩

open Convolution ContinuousLinearMap in
lemma pos_mollify (ha : 0 < a) (h : ContDiff ℝ 1 f) (s : HasCompactSupport f)
    (P : ∀ F : Pl → ℝ, ContDiff ℝ (⊤ : ℕ∞) F → Pos a g F) : Pos a g f := by
  let b (n : ℕ) : ContDiffBump (0 : Pl) :=
    ⟨1 / (n + 1) / 2, 1 / (n + 1), by positivity, half_lt_self (by positivity)⟩
  have : (volume : Measure Pl).IsAddHaarMeasure := Measure.prod.instIsAddHaarMeasure _ _
  let M (n : ℕ) (u : Pl → ℝ) : Pl → ℝ := (b n).normed volume ⋆[lsmul ℝ ℝ, volume] u
  have key {u : Pl → ℝ} (c : Continuous u) (s : HasCompactSupport u) :
      ∃ C, ∀ z, (∀ n, M n u z ^ 2 ≤ C) ∧ Tendsto (fun n => M n u z) atTop (𝓝 (u z)) := by
    obtain ⟨C, hC⟩ := s.exists_bound_of_continuous c
    --> C : ℝ;  hC : ∀ (x : Pl), ‖u x‖ ≤ C
    refine ⟨C ^ 2, fun z => ⟨fun n => ?_, ContDiffBump.convolution_tendsto_right_of_continuous
      tendsto_one_div_add_atTop_nhds_zero_nat c z⟩⟩
    --> z : Pl;  n : ℕ  ⊢ M n u z ^ 2 ≤ C ^ 2
    have := dist_convolution_le (μ := volume) (x₀ := z) (z₀ := 0) ((norm_nonneg _).trans (hC 0))
      (b n).support_normed_eq.subset (b n).nonneg_normed (b n).integral_normed c.aestronglyMeasurable
      fun x _ => by simpa using hC x
    --> this : dist (((b n).normed volume ⋆[lsmul ℝ ℝ, volume] u) z) 0 ≤ C
    rw [← sq_abs]; gcongr; /-> ⊢ |M n u z| ≤ C -/ simpa using this
  have d (n : ℕ) (z v : Pl) : fderiv ℝ (M n f) z v = M n (fun z => fderiv ℝ f z v) z := by
    have i := ((b n).integrable_normed (μ := volume)).locallyIntegrable
    --> i : LocallyIntegrable ((b n).normed volume) volume
    rw [(s.hasFDerivAt_convolution_right (lsmul ℝ ℝ) i h z).fderiv,
      convolution_precompR_apply _ i (s.fderiv ℝ) (h.continuous_fderiv one_ne_zero)]
  have := h.continuous_fderiv one_ne_zero
  --> this : Continuous (fderiv ℝ f)
  obtain ⟨C0, h0⟩ := key h.continuous s
  --> C0 : ℝ;  h0 : ∀ (z : Pl), (∀ (n : ℕ), M n f z ^ 2 ≤ C0) ∧ Tendsto (fun n => M n f z) atTop (𝓝 (f z))
  obtain ⟨C1, h1⟩ := key (by fun_prop) (s.fderiv_apply ℝ (1, 0))
  --> C1 : ℝ
  --> h1 : ∀ (z : Pl), (∀ (n : ℕ), M n (fun x => (fderiv ℝ f x) (1, 0)) z ^ 2 ≤ C1) ∧ Tendsto (fun n => M n (fun x => (fderiv ℝ f x) (1, 0)) z) atTop (𝓝 ((fderiv ℝ f z) (1, 0)))
  obtain ⟨C2, h2⟩ := key (by fun_prop) (s.fderiv_apply ℝ (0, 1))
  --> C2 : ℝ
  --> h2 : ∀ (z : Pl), (∀ (n : ℕ), M n (fun x => (fderiv ℝ f x) (0, 1)) z ^ 2 ≤ C2) ∧ Tendsto (fun n => M n (fun x => (fderiv ℝ f x) (0, 1)) z) atTop (𝓝 ((fderiv ℝ f z) (0, 1)))
  have sm (n : ℕ) : ContDiff ℝ (⊤ : ℕ∞) (M n f) := (b n).hasCompactSupport_normed.contDiff_convolution_left
    _ (b n).contDiff_normed h.continuous.locallyIntegrable
  refine pos_limit ha (F := fun n => M n f) (fun n => (sm n).continuous.measurable) (fun n => P _ (sm n))
    (B := fun z => z.1 * (1 - z.1) * C1 + z.2 * (1 - z.2) * C2 + C0) (Bd.hasInt (by bd)).1
    (fun n z hz => ?_) fun z _ => ?_
  --> n : ℕ;  z : Pl;  hz : z ∈ Sq
  --> ⊢ z.1 * (1 - z.1) * Dx (M n f) z ^ 2 + z.2 * (1 - z.2) * Dy (M n f) z ^ 2 + M n f z ^ 2 ≤ z.1 * (1 - z.1) * C1 + z.2 * (1 - z.2) * C2 + C0
  · obtain ⟨_, _, _, _⟩ := Sq_pos hz
    --> left✝² : 0 < z.1;  left✝¹ : 0 < 1 - z.1;  left✝ : 0 < z.2;  right✝ : 0 < 1 - z.2
    simp only [Dx, Dy, d]; gcongr; /-> ⊢ M n (fun z => (fderiv ℝ f z) (1, 0)) z ^ 2 ≤ C1 -/ exacts [(h1 z).1 n, (h2 z).1 n, (h0 z).1 n]
  --> z : Pl;  x✝ : z ∈ Sq
  --> ⊢ Tendsto (fun n => M n f z) atTop (𝓝 (f z)) ∧ Tendsto (fun n => Dx (M n f) z) atTop (𝓝 (Dx f z)) ∧ Tendsto (fun n => Dy (M n f) z) atTop (𝓝 (Dy f z))
  · simp only [Dx, Dy, d]; /-> ⊢ … ∧ Tendsto (fun n => M n (fun z => (fderiv ℝ f z) (1, 0)) z) atTop (𝓝 ((fderiv ℝ f z) (1, 0))) ∧ Tendsto (fun n => M n (fun z => (fderiv ℝ f z) (0, 1)) z) atTop (𝓝 ((fderiv ℝ f z) (0, 1))) -/ exact ⟨(h0 z).2, (h1 z).2, (h2 z).2⟩

lemma inv_den (ha : 0 < a) (x : Space) :
    0 < a * ‖x - !₂[0, 0, 1]‖ + ‖x + !₂[0, 0, a]‖ + (1 + a) * ‖x‖ := by
  by_cases h : x = 0
  --> h : x = 0
  · have : 0 < ‖x - !₂[0, 0, 1]‖ := by simp [h]
    positivity
  --> h : ¬x = 0
  · positivity

lemma inv_smooth (ha : 0 < a) {x : Space} (h : inv a x ∈ Sq) : ContDiffAt ℝ (⊤ : ℕ∞) (inv a) x := by
  have E := inv_den ha x
  --> E : 0 < a * ‖x - !₂[0, 0, 1]‖ + ‖x + !₂[0, 0, a]‖ + (1 + a) * ‖x‖
  have h1 := (div_pos_iff_of_pos_right E).1 h.1.1
  --> h1 : 0 < 1 + a + ‖x + !₂[0, 0, a]‖ - ‖x - !₂[0, 0, 1]‖
  have h2 := (div_lt_one E).1 h.1.2
  --> h2 : 1 + a + ‖x + !₂[0, 0, a]‖ - ‖x - !₂[0, 0, 1]‖ < a * ‖x - !₂[0, 0, 1]‖ + ‖x + !₂[0, 0, a]‖ + (1 + a) * ‖x‖
  have h3 := (mul_pos_iff_of_pos_left ha).1 ((div_pos_iff_of_pos_right E).1 h.2.1)
  --> h3 : 0 < 1 + a - ‖x + !₂[0, 0, a]‖ + ‖x - !₂[0, 0, 1]‖
  have n0 : ContDiffAt ℝ (⊤ : ℕ∞) (fun x : Space => ‖x‖) x := contDiffAt_id.norm ℝ fun (e : x = 0) => by
    --> e : x = 0  ⊢ False
    simp [e, EuclideanSpace.norm_eq, Fin.sum_univ_three, ha.le] at h2; /-> h2 : 1 + a + a - 1 < a + a -/ linarith
  have n1 : ContDiffAt ℝ (⊤ : ℕ∞) (fun x : Space => ‖x - !₂[0, 0, 1]‖) x :=
    ContDiffAt.norm ℝ (by fun_prop) fun e => by
      --> e : x - !₂[0, 0, 1] = 0  ⊢ False
      simp [sub_eq_zero.1 e, EuclideanSpace.norm_eq, Fin.sum_univ_three, (add_pos one_pos ha).le] at h3
  have n2 : ContDiffAt ℝ (⊤ : ℕ∞) (fun x : Space => ‖x + !₂[0, 0, a]‖) x :=
    ContDiffAt.norm ℝ (by fun_prop) fun e => by
      --> e : x + !₂[0, 0, a] = 0  ⊢ False
      simp [eq_neg_of_add_eq_zero_left e, EuclideanSpace.norm_eq, Fin.sum_univ_three,
        Real.sqrt_sq_eq_abs, abs_lt] at h1
  have D := ((contDiffAt_const (c := a)).mul n1 |>.add n2).add ((contDiffAt_const (c := 1 + a)).mul n0)
  --> D : ContDiffAt ℝ (↑⊤) (fun x => a * ‖x - !₂[0, 0, 1]‖ + ‖x + !₂[0, 0, a]‖ + (1 + a) * ‖x‖) x
  exact (((contDiffAt_const.add n2).sub n1).div D E.ne').prodMk
    ((contDiffAt_const.mul ((contDiffAt_const.sub n2).add n1)).div D E.ne')

lemma pos_compact (ha : 0 < a) {q : ℝ} (H : EnergyAtLeast (pot a q) 0) (h : ContDiff ℝ (⊤ : ℕ∞) f)
    {K : Set Pl} (sub : K ⊆ Sq) (cK : IsCompact K) (zero : ∀ z ∉ K, f z = 0) : Pos a (2 * a * q) f := by
  set ψ : Space → ℝ := fun x => (a * (inv a x).1 + (inv a x).2) * f (inv a x) with hψ
  have cl : IsClosed (inv a ⁻¹' K) := cK.isClosed.preimage (by
    --> ⊢ Continuous (inv a)
    unfold inv back; /-> ⊢ Continuous fun x => ((1 + a + ‖x + !₂[0, 0, a]‖ - ‖x - !₂[0, 0, 1]‖) / (a * ‖x - !₂[0, 0, 1]‖ + ‖x + !₂[0, 0, a]‖ + (1 + a) * ‖x‖), a * (1 + a - ‖x + !₂[0, 0, a]‖ + ‖x - !₂[0, 0, 1]‖) / (a * ‖x - !₂[0, 0, 1]‖ + ‖x + !₂[0, 0, a]‖ + (1 + a) * ‖x‖)) -/ fun_prop (disch := exact fun x => (inv_den ha x).ne'))
  have zero' : ∀ x ∉ inv a ⁻¹' K, ψ x = 0 := fun x hx => by simp [hψ, zero _ hx]
  have sm : ContDiff ℝ (⊤ : ℕ∞) ψ := contDiff_iff_contDiffAt.2 fun x => by
    --> x : Space  ⊢ ContDiffAt ℝ (↑⊤) ψ x
    by_cases hx : x ∈ inv a ⁻¹' K
    --> hx : x ∈ inv a ⁻¹' K
    · exact ContDiffAt.comp (g := fun z : Pl => (a * z.1 + z.2) * f z) x (by fun_prop) (inv_smooth ha (sub hx))
    --> hx : x ∉ inv a ⁻¹' K
    · exact contDiffAt_const.congr_of_eventuallyEq (eventually_of_mem (cl.isOpen_compl.mem_nhds hx) zero')
  have cs : HasCompactSupport ψ := by
    obtain ⟨δ, pδ, hδ⟩ := cK.exists_forall_le' (f := fun z : Pl => a * z.1 + z.2) (a := 0) (by fun_prop)
      fun z hz => add_pos (mul_pos ha (sub hz).1.1) (sub hz).2.1
    --> δ : ℝ;  pδ : 0 < δ;  hδ : ∀ b ∈ K, δ ≤ a * b.1 + b.2
    refine .intro (isCompact_closedBall 0 (2 * a / δ)) fun x hx => zero' x fun k => hx ?_
    --> x : Space;  hx : x ∉ Metric.closedBall 0 (2 * a / δ);  k : x ∈ inv a ⁻¹' K
    --> ⊢ x ∈ Metric.closedBall 0 (2 * a / δ)
    have E := inv_den ha x
    --> E : 0 < a * ‖x - !₂[0, 0, 1]‖ + ‖x + !₂[0, 0, a]‖ + (1 + a) * ‖x‖
    have : δ ≤ 2 * a * (1 + a) / (a * ‖x - !₂[0, 0, 1]‖ + ‖x + !₂[0, 0, a]‖ + (1 + a) * ‖x‖) :=
      (hδ _ k).trans_eq (by simp only [inv, back]; /-> ⊢ a * ((1 + a + ‖x + !₂[0, 0, a]‖ - ‖x - !₂[0, 0, 1]‖) / (a * ‖x - !₂[0, 0, 1]‖ + ‖x + !₂[0, 0, a]‖ + (1 + a) * ‖x‖)) + a * (1 + a - ‖x + !₂[0, 0, a]‖ + ‖x - !₂[0, 0, 1]‖) / (a * ‖x - !₂[0, 0, 1]‖ + ‖x + !₂[0, 0, a]‖ + (1 + a) * ‖x‖) = 2 * a * (1 + a) / (a * ‖x - !₂[0, 0, 1]‖ + ‖x + !₂[0, 0, a]‖ + (1 + a) * ‖x‖) -/ ring)
    rw [le_div_iff₀ E] at this
    --> this : δ * (a * ‖x - !₂[0, 0, 1]‖ + ‖x + !₂[0, 0, a]‖ + (1 + a) * ‖x‖) ≤ 2 * a * (1 + a)
    rw [mem_closedBall_zero_iff, le_div_iff₀ pδ]
    --> ⊢ ‖x‖ * δ ≤ 2 * a
    have p : 0 ≤ δ * (a * ‖x - !₂[0, 0, 1]‖ + ‖x + !₂[0, 0, a]‖) := by positivity
    exact le_of_mul_le_mul_left (by linarith) (add_pos one_pos ha)
  have val {z : Pl} (hz : z ∈ Sq) (φ : ℝ) : ψ (pt a φ z) = (a * z.1 + z.2) * f z := by
    simp only [hψ, inv_pt ha hz]
  have val' {z : Pl} (hz : z ∈ Sq) (φ : ℝ) : f z = ψ (pt a φ z) / (a * z.1 + z.2) := by
    obtain ⟨_, -, _, -⟩ := Sq_pos hz; rw [val hz]; /-> left✝¹ : 0 < z.1;  left✝ : 0 < z.2  ⊢ f z = (a * z.1 + z.2) * f z / (a * z.1 + z.2) -/ field_simp
  clear_value ψ
  have df := sm.differentiable (by simp)
  --> df : Differentiable ℝ ψ
  have := H ψ sm cs
  --> this : 0 * ∫ (x : Space), ψ x ^ 2 ≤ ∫ (x : Space), gradSq ψ x / 2 + pot a q x * ψ x ^ 2
  rw [zero_mul, integral_pt ha (integrand_meas sm a q), Measure.prod_restrict,
    setIntegral_congr_fun (measurableSet_Ioo.prod Sq_meas)
      (g := fun p => a * dens' a (2 * a * q) p.2 (f p.2) (Dx f p.2) (Dy f p.2)), ← Measure.prod_restrict,
    integral_prod_mul (fun _ => a) (fun z => dens' a (2 * a * q) z (f z) (Dx f z) (Dy f z)),
    ((adm_smooth h).conformal ha _).2] at this
  --> this : 0 ≤ (∫ (x : ℝ) in Ioo (-Real.pi) Real.pi, a) * Q a 1 (2 * a * q) f (Dx f) (Dy f)
  · exact nonneg_of_mul_nonneg_right this (by simp [ha, Real.pi_pos])
  --> this : 0 ≤ ∫ (p : ℝ × Pl) in Ioo (-Real.pi) Real.pi ×ˢ Sq, Jac a p.2 * (gradSq ψ (pt a p.1 p.2) / 2 + pot a q (pt a p.1 p.2) * ψ (pt a p.1 p.2) ^ 2) ∂volume.prod volume
  --> ⊢ EqOn (fun p => Jac a p.2 * (gradSq ψ (pt a p.1 p.2) / 2 + pot a q (pt a p.1 p.2) * ψ (pt a p.1 p.2) ^ 2)) (fun p => a * dens' a (2 * a * q) p.2 (f p.2) (Dx f p.2) (Dy f p.2)) (Ioo (-Real.pi) Real.pi ×ˢ Sq)
  rintro ⟨φ, z⟩ ⟨-, hz : z ∈ Sq⟩
  --> φ : ℝ;  z : Pl;  hz : z ∈ Sq  ⊢ … (φ, z) = … (φ, z)
  obtain ⟨fx, fy, d, e⟩ := kinetic ha hz df φ
  --> fx fy : ℝ;  d : HasD (fun z => ψ (pt a φ z) / (a * z.1 + z.2)) fx fy z
  --> e : Jac a z * (gradSq ψ (pt a φ z) - around ψ φ (pt a φ z) ^ 2) / 2 = a * dens' a 0 z (ψ (pt a φ z) / (a * z.1 + z.2)) fx fy
  have still : around ψ φ (pt a φ z) = 0 := by
    have k := ((((Real.hasDerivAt_cos φ).smul_const (EuclideanSpace.single 0 1 : Space)).fun_add
      ((Real.hasDerivAt_sin φ).smul_const (EuclideanSpace.single 1 1))).fun_const_smul (mer a z).1).add_const
      ((mer a z).2 • EuclideanSpace.single 2 1)
    --> k : HasDerivAt (fun x => (mer a z).1 • (Real.cos x • EuclideanSpace.single 0 1 + Real.sin x • EuclideanSpace.single 1 1) + (mer a z).2 • EuclideanSpace.single 2 1) ((mer a z).1 • (-Real.sin φ • EuclideanSpace.single 0 1 + Real.cos φ • EuclideanSpace.single 1 1)) φ
    simp only [← cyl_eq] at k
    --> k : HasDerivAt (fun x => cyl x (mer a z)) … φ
    have := ((df _).hasFDerivAt.comp_hasDerivAt φ k).unique
      ((hasDerivAt_const φ _).congr_of_eventuallyEq (Eventually.of_forall (val hz)))
    --> this : (fderiv ℝ ψ (cyl φ (mer a z))) ((mer a z).1 • (-Real.sin φ • EuclideanSpace.single 0 1 + Real.cos φ • EuclideanSpace.single 1 1)) = 0
    rw [map_smul, smul_eq_zero] at this
    --> this : (mer a z).1 = 0 ∨ (fderiv ℝ ψ (cyl φ (mer a z))) … = 0
    simpa [around, pt] using this.resolve_left (rho_pos ha hz).ne'
  simp only [(d.near Sq_open hz fun z hz => val' hz φ).eq]
  --> ⊢ Jac a z * (gradSq ψ (pt a φ z) / 2 + pot a q (pt a φ z) * ψ (pt a φ z) ^ 2) = a * dens' a (2 * a * q) z (f z) fx fy
  rw [val' hz φ, pot_pt ha hz q φ, ← e, still]; /-> ⊢ … = Jac a z * (gradSq ψ (pt a φ z) - 0 ^ 2) / 2 + Jac a z * pot a q (pt a φ z) * ψ (pt a φ z) ^ 2 -/ ring

theorem square_of_energy (ha : 0 < a) {q : ℝ} (H : EnergyAtLeast (pot a q) 0) {fx fy : Pl → ℝ}
    (adm : Adm f fx fy) (h : ∀ z ∈ Sq, HasD f (fx z) (fy z) z ∧ ContinuousAt fx z ∧ ContinuousAt fy z) :
    0 ≤ Q a 1 (2 * a * q) f fx fy := by
  have : Pos a (2 * a * q) f := by
    refine pos_cutoff ha 1 adm (fun z hz => ⟨?_, (h z hz).1⟩) fun F hF K _ cK zero =>
      pos_mollify ha hF (.intro cK zero) fun G hG => pos_cutoff ha ⊤ (adm_smooth hG)
        (fun z _ => ⟨hG.contDiffAt, hasD_of (hG.differentiable (by simp) z)⟩)
        fun _ s _ => pos_compact ha H s
    --> z : Pl;  hz : z ∈ Sq  ⊢ ContDiffAt ℝ (↑1) f z
    refine contDiffAt_one_iff.2 ⟨fun z => lin (fx z) (fy z), Sq, Sq_open.mem_nhds hz, fun z hz => ?_,
      fun z hz => (h z hz).1.1⟩
    --> hz✝ : z✝ ∈ Sq  ⊢ ContinuousWithinAt (fun z => lin (fx z) (fy z)) Sq z
    exact (((h z hz).2.1.smul continuousAt_const).add ((h z hz).2.2.smul continuousAt_const)).continuousWithinAt
  exact le_of_le_of_eq this (setIntegral_congr_fun Sq_meas fun z hz => by simp only [(h z hz).1.eq])

end
end Quad

/-! ## Müntz–Legendre functions, defined by their differential equations -/
namespace Quad
open Finset
noncomputable section

def wt (lam : ℕ → ℕ) (a : ℕ) : ℝ := ((2 * lam a + 1 : ℕ) : ℝ)
lemma wt_eq (lam : ℕ → ℕ) (a : ℕ) : wt lam a = 2 * lam a + 1 := by simp [wt]
lemma wt_pos (lam : ℕ → ℕ) (a : ℕ) : 0 < wt lam a := by rw [wt_eq]; /-> ⊢ 0 < 2 * ↑(lam a) + 1 -/ positivity

structure Muntz (lam : ℕ → ℕ) where
  L : ℕ → ℝ → ℝ
  bdd : ∀ a, Bd (Set.Ioc 0 1) (L a)
  one : ∀ a, L a 1 = 1
  der : ∀ a x, 0 < x → HasDerivAt (L a) ((lam a * L a x + ∑ i ∈ range a, wt lam i * L i x) / x) x

def ode (l : ℝ) (S : ℝ → ℝ) (t : ℝ) : ℝ := Real.exp (l * t) * (1 + ∫ s in 0..t, Real.exp (-l * s) * S s)
def acc (lam : ℕ → ℕ) : ℕ → ℝ → ℝ
  | 0 => fun _ => 0
  | a + 1 => fun t => acc lam a t + wt lam a * ode (lam a) (acc lam a) t

lemma ode_der (l : ℝ) {S : ℝ → ℝ} (c : Continuous S) (t : ℝ) :
    HasDerivAt (ode l S) (l * ode l S t + S t) t := by
  have k : Continuous fun s => Real.exp (-l * s) * S s := by fun_prop
  refine (((hasDerivAt_id' t).const_mul l).exp.fun_mul
    ((k.integral_hasStrictDerivAt 0 t).hasDerivAt.const_add 1)).congr_deriv ?_
  --> ⊢ Real.exp (l * t) * (l * 1) * (1 + ∫ (x : ℝ) in 0..t, Real.exp (-l * x) * S x) + Real.exp (l * t) * (Real.exp (-l * t) * S t) = l * ode l S t + S t
  rw [ode, neg_mul l t, Real.exp_neg]; /-> ⊢ … + Real.exp (l * t) * ((Real.exp (l * t))⁻¹ * S t) = l * (Real.exp (l * t) * (1 + ∫ (s : ℝ) in 0..t, Real.exp (-l * s) * S s)) + S t -/ field_simp

lemma ode_bound {l C t : ℝ} (hl : 0 < l) {S : ℝ → ℝ} (h : ∀ t ≤ 0, |S t| ≤ C) (ht : t ≤ 0) :
    |ode l S t| ≤ 1 + C / l := by
  have c0 := (abs_nonneg _).trans (h t ht)
  --> c0 : 0 ≤ C
  have k := intervalIntegral.norm_integral_le_of_norm_le (μ := volume) ht
    (f := fun s => Real.exp (-l * s) * S s) (g := fun s => Real.exp (-l * s) * C)
    (.of_forall fun s hs => by
      --> s : ℝ;  hs : s ∈ Set.Ioc t 0  ⊢ ‖Real.exp (-l * s) * S s‖ ≤ Real.exp (-l * s) * C
      rw [Real.norm_eq_abs, abs_mul, Real.abs_exp]; gcongr; /-> ⊢ |S s| ≤ C -/ exact h s hs.2)
    (Continuous.intervalIntegrable (by fun_prop) _ _)
  --> k : ‖∫ (t : ℝ) in t..0, Real.exp (-l * t) * S t‖ ≤ ∫ (t : ℝ) in t..0, Real.exp (-l * t) * C
  rw [intervalIntegral.integral_mul_const, intervalIntegral.integral_comp_mul_left _ (neg_ne_zero.2 hl.ne'),
    integral_exp, intervalIntegral.integral_symm, norm_neg, Real.norm_eq_abs] at k
  --> k : |∫ (x : ℝ) in 0..t, Real.exp (-l * x) * S x| ≤ (-l)⁻¹ • (Real.exp (-l * 0) - Real.exp (-l * t)) * C
  rw [ode, abs_mul, Real.abs_exp]
  --> ⊢ Real.exp (l * t) * |1 + ∫ (s : ℝ) in 0..t, Real.exp (-l * s) * S s| ≤ 1 + C / l
  grw [abs_add_le, k]
  --> ⊢ Real.exp (l * t) * (|1| + (-l)⁻¹ • (Real.exp (-l * 0) - Real.exp (-l * t)) * C) ≤ 1 + C / l
  have e : Real.exp (l * t) ≤ 1 := Real.exp_le_one_iff.2 (by nlinarith)
  have p := Real.exp_pos (l * t)
  --> p : 0 < Real.exp (l * t)
  simp [Real.exp_neg]; field_simp; /-> ⊢ l * Real.exp (l * t) + -((Real.exp (l * t) - 1) * C) ≤ l + C -/ nlinarith

lemma muntz_exists {lam : ℕ → ℕ} (h0 : lam 0 = 0) (h1 : ∀ a, 0 < lam (a + 1)) : Nonempty (Muntz lam) := by
  have c (a : ℕ) : Continuous (acc lam a) := by
    induction a with
    --> ⊢ Continuous (acc lam 0)
    | zero => exact continuous_const
    --> ih : Continuous (acc lam a)  ⊢ Continuous (acc lam (a + 1))
    | succ a ih => exact ih.add (continuous_const.mul
        (continuous_iff_continuousAt.2 fun t => (ode_der _ ih t).continuousAt))
  have s (a : ℕ) (t : ℝ) : acc lam a t = ∑ i ∈ range a, wt lam i * ode (lam i) (acc lam i) t := by
    induction a with
    --> ⊢ acc lam 0 t = ∑ i ∈ range 0, wt lam i * ode (↑(lam i)) (acc lam i) t
    | zero => rfl
    --> ih : acc lam a t = ∑ i ∈ range a, wt lam i * ode (↑(lam i)) (acc lam i) t
    --> ⊢ acc lam (a + 1) t = ∑ i ∈ range (a + 1), wt lam i * ode (↑(lam i)) (acc lam i) t
    | succ a ih => rw [sum_range_succ, ← ih]; /-> ⊢ acc lam (a + 1) t = acc lam a t + wt lam a * ode (↑(lam a)) (acc lam a) t -/ rfl
  have b (a : ℕ) : ∃ C, ∀ t ≤ 0, |ode (lam a) (acc lam a) t| ≤ C := by
    induction a using Nat.strong_induction_on with
    | _ a ih =>
    --> ih : ∀ m < a, ∃ C, ∀ t ≤ 0, |ode (↑(lam m)) (acc lam m) t| ≤ C
    rcases a with _ | a
    --> ih : ∀ m < 0, ∃ C, ∀ t ≤ 0, |ode (↑(lam m)) (acc lam m) t| ≤ C
    --> ⊢ ∃ C, ∀ t ≤ 0, |ode (↑(lam 0)) (acc lam 0) t| ≤ C
    · exact ⟨1, by simp [ode, acc, h0]⟩
    --> ih : ∀ m < a + 1, ∃ C, ∀ t ≤ 0, |ode (↑(lam m)) (acc lam m) t| ≤ C
    --> ⊢ ∃ C, ∀ t ≤ 0, |ode (↑(lam (a + 1))) (acc lam (a + 1)) t| ≤ C
    choose! C hC using ih
    --> C : ℕ → ℝ;  hC : ∀ m < a + 1, ∀ t ≤ 0, |ode (↑(lam m)) (acc lam m) t| ≤ C m
    refine ⟨_, fun t => ode_bound (C := ∑ i ∈ range (a + 1), |wt lam i| * C i)
      (Nat.cast_pos.2 (h1 a)) fun t ht => ?_⟩
    --> t✝ t : ℝ;  ht : t ≤ 0  ⊢ |acc lam (a + 1) t| ≤ ∑ i ∈ range (a + 1), |wt lam i| * C i
    rw [s]
    --> ⊢ |∑ i ∈ range (a + 1), wt lam i * ode (↑(lam i)) (acc lam i) t| ≤ ∑ i ∈ range (a + 1), |wt lam i| * C i
    refine (abs_sum_le_sum_abs _ _).trans (sum_le_sum fun i hi => ?_)
    --> i : ℕ;  hi : i ∈ range (a + 1)  ⊢ |wt lam i * ode (↑(lam i)) (acc lam i) t| ≤ |wt lam i| * C i
    rw [abs_mul]; gcongr; /-> ⊢ |ode (↑(lam i)) (acc lam i) t| ≤ C i -/ exact hC i (mem_range.1 hi) t ht
  refine ⟨fun a x => ode (lam a) (acc lam a) (Real.log x), fun a => ⟨?_, ?_⟩, by simp [ode], fun a x hx => ?_⟩
  --> a : ℕ  ⊢ Measurable fun x => ode (↑(lam a)) (acc lam a) (Real.log x)
  · exact (continuous_iff_continuousAt.2 fun t => (ode_der _ (c a) t).continuousAt).measurable.comp
      Real.measurable_log
  --> a : ℕ  ⊢ ∃ C, ∀ z ∈ Set.Ioc 0 1, |ode (↑(lam a)) (acc lam a) (Real.log z)| ≤ C
  · exact (b a).imp fun C hC x hx => hC _ (Real.log_nonpos hx.1.le hx.2)
  --> a : ℕ;  x : ℝ;  hx : 0 < x
  --> ⊢ HasDerivAt (fun x => ode (↑(lam a)) (acc lam a) (Real.log x)) ((↑(lam a) * ode (↑(lam a)) (acc lam a) (Real.log x) + ∑ i ∈ range a, wt lam i * ode (↑(lam i)) (acc lam i) (Real.log x)) / x) x
  · rw [← s]; /-> ⊢ HasDerivAt … ((… + acc lam a (Real.log x)) / x) x -/ exact (ode_der _ (c a) _).comp x (Real.hasDerivAt_log hx.ne')

lemma ode_unique {f : ℝ → ℝ} {m : ℕ} (d : ∀ x, 0 < x → HasDerivAt f ((m + 1) * f x / x) x)
    (h : f 1 = 0) {x : ℝ} (hx : 0 < x) : f x = 0 := by
  have k (x : ℝ) (hx : 0 < x) : HasDerivAt (fun x => f x / x ^ (m + 1)) 0 x :=
    ((d x hx).fun_div (hasDerivAt_pow _ x) (by positivity)).congr_deriv (by
      --> hx✝ : 0 < x✝
      --> ⊢ ((↑m + 1) * f x / x * x ^ (m + 1) - f x * (↑(m + 1) * x ^ (m + 1 - 1))) / (x ^ (m + 1)) ^ 2 = 0
      rw [Nat.add_sub_cancel]; push_cast; field_simp; /-> ⊢ (↑m + 1) * f x * (x ^ (m + 1) - x * x ^ m) = x * (x ^ (m + 1)) ^ 2 * 0 -/ ring)
  have := isOpen_Ioi.is_const_of_deriv_eq_zero isPreconnected_Ioi
    (fun x hx => (k x hx).differentiableAt.differentiableWithinAt) (fun x hx => (k x hx).deriv) hx
    (Set.mem_Ioi.2 one_pos)
  --> this : f x / x ^ (m + 1) = f 1 / 1 ^ (m + 1)
  simpa [h, hx.ne'] using this

lemma sum_cut {f : ℕ → ℝ} {m n : ℕ} (h : m ≤ n) (z : ∀ i, m ≤ i → f i = 0) :
    ∑ i ∈ range n, f i = ∑ i ∈ range m, f i :=
  (sum_subset (range_mono h) fun i _ hi => z i (by simpa using hi)).symm
lemma sum_window {f : ℕ → ℝ} (s k n : ℕ) (z : ∀ i, i < s ∨ s + k ≤ i → f i = 0) :
    ∑ i ∈ range n, f i = ∑ d ∈ range (min k (n - s)), f (s + d) := by
  rw [show min k (n - s) = min (s + k) n - s by omega, ← sum_Ico_eq_sum_range]
  --> ⊢ ∑ i ∈ range n, f i = ∑ k ∈ Ico s (min (s + k) n), f k
  exact (sum_subset (fun i hi => by simp at hi ⊢; omega) fun i h hi => z i (by simp at h hi; omega)).symm

/-- `x d/dx`, acting on `n` moments. -/
def opT (lam : ℕ → ℕ) (n : ℕ) (c : ℕ → ℝ) (a : ℕ) : ℝ :=
  lam a * c a + ∑ k ∈ range (n - (a + 1)), wt lam (a + 1 + k) * c (a + 1 + k)
def Cf (K : ℕ) (T : ℕ → ℕ → ℝ) (a i : ℕ) : ℝ := if a + K < i then 0 else T a (i - (a - K))
/-- Multiplication by `x`, acting on `n` moments. -/
def opX (K : ℕ) (T : ℕ → ℕ → ℝ) (n : ℕ) (c : ℕ → ℝ) (a : ℕ) : ℝ :=
  (∑ d ∈ range (min (2 * K + 1) (n - (a - K))),
    (Cf K T a (a - K + d) - Cf K T a (a - K + d + 1)) * c (a - K + d)) / Cf K T a 0
def sh (lam : ℕ → ℕ) (C : ℕ → ℝ) (i : ℕ) (mu : ℝ) : ℝ :=
  (lam i + mu) * C i + (lam i + 1 - mu) * C (i + 1)
/-- The table `T` satisfies the differential equations of `x L_a` for `a < N`. -/
structure Band (lam : ℕ → ℕ) (K : ℕ) (T : ℕ → ℕ → ℝ) (N : ℕ) : Prop where
  pos : ∀ a, a < N → 0 < Cf K T a 0
  eq : ∀ a, a < N → ∀ i, i < a + K + 1 → sh lam (Cf K T a) i (-lam a - 1) * Cf K T (a - 1) 0 =
    if a = 0 then 0 else sh lam (Cf K T (a - 1)) i (lam (a - 1)) * Cf K T a 0

lemma Cf_zero {K a i : ℕ} {T : ℕ → ℕ → ℝ} (h : a + K < i) : Cf K T a i = 0 := if_pos h
lemma opX_eq (K : ℕ) (T : ℕ → ℕ → ℝ) (n : ℕ) (c : ℕ → ℝ) (a : ℕ) :
    opX K T n c a = (∑ i ∈ range n, (Cf K T a i - Cf K T a (i + 1)) * c i) / Cf K T a 0 := by
  rw [sum_window (a - K) (2 * K + 1), opX]
  --> ⊢ ∀ (i : ℕ), i < a - K ∨ a - K + (2 * K + 1) ≤ i → (Cf K T a i - Cf K T a (i + 1)) * c i = 0
  rintro i (h | h)
  --> i : ℕ;  h : i < a - K
  · rw [Cf, Cf, if_neg (by omega), if_neg (by omega), show i + 1 - (a - K) = i - (a - K) by omega]; /-> ⊢ (T a (i - (a - K)) - T a (i - (a - K))) * c i = 0 -/ simp
  --> i : ℕ;  h : a - K + (2 * K + 1) ≤ i
  · rw [Cf_zero (by omega), Cf_zero (by omega)]; /-> ⊢ (0 - 0) * c i = 0 -/ simp

namespace Muntz
variable {lam : ℕ → ℕ} (M : Muntz lam) {K N n : ℕ} {T : ℕ → ℕ → ℝ} {x : ℝ}

/-- The function whose first `n` moments are `c`, and whose others vanish. -/
def ev (n : ℕ) (c : ℕ → ℝ) (x : ℝ) : ℝ := ∑ a ∈ range n, wt lam a * c a * M.L a x

lemma ev_bdd (n : ℕ) (c : ℕ → ℝ) : Bd (Set.Ioc 0 1) (M.ev n c) :=
  .sum (fun a => (Bd.const _).mul (M.bdd a)) n
lemma _root_.Quad.Bd.ioo {f : ℝ → ℝ} (h : Bd (Set.Ioc 0 1) f) : Bd (Set.Ioo 0 1) f :=
  h.comp measurable_id Set.Ioo_subset_Ioc_self
lemma ev_one (n : ℕ) (c : ℕ → ℝ) : M.ev n c 1 = ∑ a ∈ range n, wt lam a * c a := by simp [ev, M.one]
lemma ev_congr {c d : ℕ → ℝ} (h : ∀ a < n, c a = d a) : M.ev n c x = M.ev n d x :=
  sum_congr rfl fun a ha => by rw [h a (mem_range.1 ha)]
lemma ev_add (c d : ℕ → ℝ) : M.ev n (fun a => c a + d a) x = M.ev n c x + M.ev n d x := by
  simp [ev, mul_add, add_mul, sum_add_distrib]
lemma ev_sub (c d : ℕ → ℝ) : M.ev n (fun a => c a - d a) x = M.ev n c x - M.ev n d x := by
  simp [ev, mul_sub, sub_mul]
lemma ev_mul (k : ℝ) (c : ℕ → ℝ) : M.ev n (fun a => k * c a) x = k * M.ev n c x := by
  rw [ev, ev, mul_sum]; /-> ⊢ ∑ a ∈ range n, wt lam a * (k * c a) * M.L a x = ∑ i ∈ range n, k * (wt lam i * c i * M.L i x) -/ exact sum_congr rfl fun _ _ => by ring
lemma ev_sum (m : ℕ) (c : ℕ → ℕ → ℝ) :
    M.ev n (fun a => ∑ e ∈ range m, c e a) x = ∑ e ∈ range m, M.ev n (c e) x := by
  simp only [ev, mul_sum, sum_mul]; /-> ⊢ ∑ x_1 ∈ range n, ∑ i ∈ range m, wt lam x_1 * c i x_1 * M.L x_1 x = ∑ e ∈ range m, ∑ a ∈ range n, wt lam a * c e a * M.L a x -/ exact sum_comm
lemma ev_pad {m : ℕ} (h : n ≤ m) (c : ℕ → ℝ) :
    M.ev m (fun a => if a < n then c a else 0) x = M.ev n c x :=
  (sum_cut h fun i hi => by simp [not_lt.2 hi]).trans (M.ev_congr fun _ h => if_pos h)

lemma ev_der (n : ℕ) (c : ℕ → ℝ) (hx : 0 < x) :
    HasDerivAt (M.ev n c) (M.ev n (opT lam n c) x / x) x := by
  refine (HasDerivAt.fun_sum fun a _ => (M.der a x hx).const_mul _).congr_deriv ?_
  --> ⊢ ∑ i ∈ range n, wt lam i * c i * ((↑(lam i) * M.L i x + ∑ i ∈ range i, wt lam i * M.L i x) / x) = M.ev n (opT lam n c) x / x
  simp only [← mul_div_assoc, ← sum_div, ev, opT, mul_add, add_mul, sum_add_distrib]
  --> ⊢ (∑ x_1 ∈ range n, wt lam x_1 * c x_1 * (↑(lam x_1) * M.L x_1 x) + ∑ x_1 ∈ range n, wt lam x_1 * c x_1 * ∑ i ∈ range x_1, wt lam i * M.L i x) / x = (∑ x_1 ∈ range n, wt lam x_1 * (↑(lam x_1) * c x_1) * M.L x_1 x + ∑ x_1 ∈ range n, (wt lam x_1 * ∑ k ∈ range (n - (x_1 + 1)), wt lam (x_1 + 1 + k) * c (x_1 + 1 + k)) * M.L x_1 x) / x
  congr 2
  --> ⊢ ∑ x_1 ∈ range n, wt lam x_1 * c x_1 * (↑(lam x_1) * M.L x_1 x) = ∑ x_1 ∈ range n, wt lam x_1 * (↑(lam x_1) * c x_1) * M.L x_1 x
  · exact sum_congr rfl fun _ _ => by ring
  --> ⊢ ∑ x_1 ∈ range n, wt lam x_1 * c x_1 * ∑ i ∈ range x_1, wt lam i * M.L i x = ∑ x_1 ∈ range n, (wt lam x_1 * ∑ k ∈ range (n - (x_1 + 1)), wt lam (x_1 + 1 + k) * c (x_1 + 1 + k)) * M.L x_1 x
  simp only [← sum_Ico_eq_sum_range (fun i => wt lam i * c i)]
  --> ⊢ … = ∑ x_1 ∈ range n, (wt lam x_1 * ∑ k ∈ Ico (x_1 + 1) n, wt lam k * c k) * M.L x_1 x
  simp only [mul_sum, sum_mul]
  --> ⊢ ∑ x_1 ∈ range n, ∑ i ∈ range x_1, wt lam x_1 * c x_1 * (wt lam i * M.L i x) = ∑ x_1 ∈ range n, ∑ i ∈ Ico (x_1 + 1) n, wt lam x_1 * (wt lam i * c i) * M.L x_1 x
  rw [sum_comm' (t' := range n) (s' := fun a => Ico (a + 1) n) (by intro a b; simp; /-> a b : ℕ  ⊢ a < n ∧ b < a ↔ (b < a ∧ a < n) ∧ b < n -/ omega)]
  --> ⊢ ∑ y ∈ range n, ∑ x_1 ∈ Ico (y + 1) n, wt lam x_1 * c x_1 * (wt lam y * M.L y x) = …
  exact sum_congr rfl fun _ _ => sum_congr rfl fun _ _ => by ring

lemma ortho (a b : ℕ) : ∫ x in Set.Ioo 0 1, M.L a x * M.L b x = if a = b then 1 / wt lam a else 0 := by
  have I {g : ℝ → ℝ} (h : Bd (Set.Ioc 0 1) g) : Integrable g (volume.restrict (Set.Ioo 0 1)) :=
    h.ioo.int measurableSet_Ioo
  have B (c : ℝ) (a b : ℕ) : Bd _ fun x => c * (M.L a x * M.L b x) := (Bd.const c).mul ((M.bdd a).mul (M.bdd b))
  --> B : ∀ (c : ℝ) (a b : ℕ), Bd (Set.Ioc 0 1) fun x => c * (M.L a x * M.L b x)
  induction a using Nat.strong_induction_on generalizing b with
  | _ a iha =>
  --> iha : ∀ m < a, ∀ (b : ℕ), ∫ (x : ℝ) in Set.Ioo 0 1, M.L m x * M.L b x = if m = b then 1 / wt lam m else 0
  induction b using Nat.strong_induction_on with
  | _ b ihb =>
  --> ihb : ∀ m < b, ∫ (x : ℝ) in Set.Ioo 0 1, M.L a x * M.L m x = if a = m then 1 / wt lam a else 0
  have b0 := B (lam a + lam b + 1) a b
  --> b0 : Bd (Set.Ioc 0 1) fun x => (↑(lam a) + ↑(lam b) + 1) * (M.L a x * M.L b x)
  have b1 := Bd.sum (fun i => B (wt lam i) i b) a
  --> b1 : Bd (Set.Ioc 0 1) fun z => ∑ i ∈ range a, wt lam i * (M.L i z * M.L b z)
  have b2 := Bd.sum (fun i => B (wt lam i) a i) b
  --> b2 : Bd (Set.Ioc 0 1) fun z => ∑ i ∈ range b, wt lam i * (M.L a z * M.L i z)
  have d (x : ℝ) (hx : 0 < x) := (hasDerivAt_id' x).fun_mul ((M.der a x hx).fun_mul (M.der b x hx))
  --> d : ∀ (x : ℝ), 0 < x → HasDerivAt (fun i => i * (M.L a i * M.L b i)) (1 * (M.L a x * M.L b x) + x * ((↑(lam a) * M.L a x + ∑ i ∈ range a, wt lam i * M.L i x) / x * M.L b x + M.L a x * ((↑(lam b) * M.L b x + ∑ i ∈ range b, wt lam i * M.L i x) / x))) x
  have := intervalIntegral.integral_eq_sub_of_hasDerivAt_of_tendsto (fa := 0) (fb := 1) one_pos
    (fun x hx => (d x hx.1).congr_deriv (by
      --> x : ℝ;  hx : x ∈ Set.Ioo 0 1
      --> ⊢ 1 * (M.L a x * M.L b x) + x * ((↑(lam a) * M.L a x + ∑ i ∈ range a, wt lam i * M.L i x) / x * M.L b x + M.L a x * ((↑(lam b) * M.L b x + ∑ i ∈ range b, wt lam i * M.L i x) / x)) = (↑(lam a) + ↑(lam b) + 1) * (M.L a x * M.L b x) + ∑ i ∈ range a, wt lam i * (M.L i x * M.L b x) + ∑ i ∈ range b, wt lam i * (M.L a x * M.L i x)
      have := hx.1
      --> this : 0 < x
      simp only [← mul_assoc _ _ (M.L b x), mul_left_comm (wt lam _) (M.L a x), ← sum_mul, ← mul_sum]
      --> ⊢ 1 * M.L a x * M.L b x + … = (↑(lam a) + ↑(lam b) + 1) * M.L a x * M.L b x + (∑ i ∈ range a, wt lam i * M.L i x) * M.L b x + M.L a x * ∑ i ∈ range b, wt lam i * M.L i x
      field_simp; /-> ⊢ M.L a x * M.L b x + (M.L b x * (M.L a x * ↑(lam a) + ∑ x_1 ∈ range a, wt lam x_1 * M.L x_1 x) + M.L a x * (M.L b x * ↑(lam b) + ∑ x_1 ∈ range b, wt lam x_1 * M.L x_1 x)) = M.L b x * (M.L a x * (↑(lam a) + ↑(lam b) + 1) + ∑ x_1 ∈ range a, wt lam x_1 * M.L x_1 x) + M.L a x * ∑ x_1 ∈ range b, wt lam x_1 * M.L x_1 x -/ ring))
    ((intervalIntegrable_iff_integrableOn_Ioo_of_le zero_le_one).2 (I ((b0.add b1).add b2)))
    (by
      --> ⊢ Filter.Tendsto (fun i => i * (M.L a i * M.L b i)) (nhdsWithin 0 (Set.Ioi 0)) (nhds 0)
      obtain ⟨C, hC⟩ := ((M.bdd a).mul (M.bdd b)).le
      --> C : ℝ;  hC : ∀ z ∈ Set.Ioc 0 1, |M.L a z * M.L b z| ≤ C
      exact (Filter.tendsto_id.mono_left nhdsWithin_le_nhds).zero_mul_isBoundedUnder_le
        ⟨C, Filter.eventually_map.2 (Filter.eventually_of_mem (Ioc_mem_nhdsGT one_pos) hC)⟩)
    (by simpa [M.one] using (d 1 one_pos).continuousAt.tendsto.mono_left nhdsWithin_le_nhds)
  --> this : ∫ (y : ℝ) in 0..1, (↑(lam a) + ↑(lam b) + 1) * (M.L a y * M.L b y) + ∑ i ∈ range a, wt lam i * (M.L i y * M.L b y) + ∑ i ∈ range b, wt lam i * (M.L a y * M.L i y) = 1 - 0
  rw [intervalIntegral.integral_of_le zero_le_one, integral_Ioc_eq_integral_Ioo,
    integral_add (I (b0.add b1)) (I b2), integral_add (I b0) (I b1),
    integral_finsetSum _ fun i _ => I (B _ _ _), integral_finsetSum _ fun i _ => I (B _ _ _)] at this
  --> this : ((∫ (a_1 : ℝ) in Set.Ioo 0 1, (↑(lam a) + ↑(lam b) + 1) * (M.L a a_1 * M.L b a_1)) + ∑ i ∈ range a, ∫ (a : ℝ) in Set.Ioo 0 1, wt lam i * (M.L i a * M.L b a)) + ∑ i ∈ range b, ∫ (a_1 : ℝ) in Set.Ioo 0 1, wt lam i * (M.L a a_1 * M.L i a_1) = 1 - 0
  simp only [integral_const_mul] at this
  --> this : (((↑(lam a) + ↑(lam b) + 1) * ∫ (a_1 : ℝ) in Set.Ioo 0 1, M.L a a_1 * M.L b a_1) + ∑ x ∈ range a, wt lam x * ∫ (a : ℝ) in Set.Ioo 0 1, M.L x a * M.L b a) + ∑ x ∈ range b, wt lam x * ∫ (a_1 : ℝ) in Set.Ioo 0 1, M.L a a_1 * M.L x a_1 = 1 - 0
  rw [sum_congr rfl fun i hi => by rw [iha i (mem_range.1 hi)],
    sum_congr (s₁ := range b) rfl fun i hi => by rw [ihb i (mem_range.1 hi)]] at this
  --> this : ((… + ∑ i ∈ range a, wt lam i * if i = b then 1 / wt lam i else 0) + ∑ i ∈ range b, wt lam i * if a = i then 1 / wt lam a else 0) = 1 - 0
  have p : (lam a + lam b + 1 : ℝ) ≠ 0 := by positivity
  rcases lt_trichotomy a b with h | rfl | h
  --> h : a < b
  · simpa [h, h.ne, h.not_gt, (wt_pos lam _).ne', p] using this
  --> ihb : ∀ m < a, ∫ (x : ℝ) in Set.Ioo 0 1, M.L a x * M.L m x = if a = m then 1 / wt lam a else 0
  --> b0 : Bd (Set.Ioc 0 1) fun x => (↑(lam a) + ↑(lam a) + 1) * (M.L a x * M.L a x)
  --> b1 : Bd (Set.Ioc 0 1) fun z => ∑ i ∈ range a, wt lam i * (M.L i z * M.L a z)
  --> b2 : Bd (Set.Ioc 0 1) fun z => ∑ i ∈ range a, wt lam i * (M.L a z * M.L i z)
  --> d : ∀ (x : ℝ), 0 < x → HasDerivAt (fun i => i * (M.L a i * M.L a i)) (1 * (M.L a x * M.L a x) + x * (… * M.L a x + M.L a x * ((↑(lam a) * M.L a x + ∑ i ∈ range a, wt lam i * M.L i x) / x))) x
  --> this : ((((↑(lam a) + ↑(lam a) + 1) * ∫ (a_1 : ℝ) in Set.Ioo 0 1, M.L a a_1 * M.L a a_1) + ∑ i ∈ range a, wt lam i * if i = a then 1 / wt lam i else 0) + ∑ i ∈ range a, …) = 1 - 0
  --> p : ↑(lam a) + ↑(lam a) + 1 ≠ 0
  --> ⊢ ∫ (x : ℝ) in Set.Ioo 0 1, M.L a x * M.L a x = if a = a then 1 / wt lam a else 0
  · simp at this; rw [if_pos rfl, eq_div_iff (wt_pos lam a).ne', wt_eq]; /-> this : (↑(lam a) + ↑(lam a) + 1) * ∫ (a_1 : ℝ) in Set.Ioo 0 1, M.L a a_1 * M.L a a_1 = 1  ⊢ (∫ (x : ℝ) in Set.Ioo 0 1, M.L a x * M.L a x) * (2 * ↑(lam a) + 1) = 1 -/ linarith
  --> h : b < a
  · simpa [h, h.ne', h.not_gt, (wt_pos lam _).ne', p] using this

lemma comb_der (C : ℕ → ℝ) (h : C n = 0) (mu : ℝ) (hx : 0 < x) :
    HasDerivAt (fun x => ∑ i ∈ range n, (C i - C (i + 1)) * M.L i x)
      ((∑ i ∈ range n, sh lam C i mu * M.L i x - mu * ∑ i ∈ range n, (C i - C (i + 1)) * M.L i x) / x) x := by
  refine (HasDerivAt.fun_sum fun a _ => (M.der a x hx).const_mul _).congr_deriv ?_
  --> ⊢ ∑ i ∈ range n, (C i - C (i + 1)) * ((↑(lam i) * M.L i x + ∑ i ∈ range i, wt lam i * M.L i x) / x) = … / x
  rw [← sub_zero (_ / x), ← zero_mul ((∑ i ∈ range n, wt lam i * M.L i x) / x), ← h]
  --> ⊢ … = … - C n * ((∑ i ∈ range n, wt lam i * M.L i x) / x)
  clear h
  induction n with
  --> ⊢ ∑ i ∈ range 0, … = (∑ i ∈ range 0, sh lam C i mu * M.L i x - mu * ∑ i ∈ range 0, (C i - C (i + 1)) * M.L i x) / x - C 0 * ((∑ i ∈ range 0, wt lam i * M.L i x) / x)
  | zero => simp
  --> ih : ∑ i ∈ range n, (C i - C (i + 1)) * ((↑(lam i) * M.L i x + ∑ i ∈ range i, wt lam i * M.L i x) / x) = (∑ i ∈ range n, sh lam C i mu * M.L i x - mu * ∑ i ∈ range n, (C i - C (i + 1)) * M.L i x) / x - C n * ((∑ i ∈ range n, wt lam i * M.L i x) / x)
  --> ⊢ ∑ i ∈ range (n + 1), … = (∑ i ∈ range (n + 1), sh lam C i mu * M.L i x - mu * ∑ i ∈ range (n + 1), (C i - C (i + 1)) * M.L i x) / x - C (n + 1) * ((∑ i ∈ range (n + 1), wt lam i * M.L i x) / x)
  | succ n ih => simp only [sum_range_succ, ih, sh.eq_1 lam C n, wt_eq lam n]; ring

lemma times_x (H : Band lam K T N) {a : ℕ} (ha : a < N) (hn : a + K < n) (hx : 0 < x) :
    x * M.L a x = (∑ i ∈ range n, (Cf K T a i - Cf K T a (i + 1)) * M.L i x) / Cf K T a 0 := by
  set e : ℕ → ℝ → ℝ := fun a x => x * M.L a x -
    (∑ i ∈ range n, (Cf K T a i - Cf K T a (i + 1)) * M.L i x) / Cf K T a 0 with he
  have d {a : ℕ} (h : a + K < n) (mu : ℝ) {x : ℝ} (hx : 0 < x) : HasDerivAt (e a) _ x :=
    ((hasDerivAt_id' x).fun_mul (M.der a x hx)).fun_sub ((M.comb_der _ (Cf_zero h) mu hx).div_const _)
  --> d : ∀ {a : ℕ}, a + K < n → ∀ (mu : ℝ) {x : ℝ}, 0 < x → HasDerivAt (e a) (1 * M.L a x + x * ((↑(lam a) * M.L a x + ∑ i ∈ range a, wt lam i * M.L i x) / x) - (∑ i ∈ range n, sh lam (Cf K T a) i mu * M.L i x - mu * ∑ i ∈ range n, (Cf K T a i - Cf K T a (i + 1)) * M.L i x) / x / Cf K T a 0) x
  have z {a i : ℕ} (h : a + K < i) (mu : ℝ) : sh lam (Cf K T a) i mu = 0 := by
    rw [sh, Cf_zero h, Cf_zero (by omega)]; /-> ⊢ (↑(lam i) + mu) * 0 + (↑(lam i) + 1 - mu) * 0 = 0 -/ simp
  refine sub_eq_zero.1 (?_ : e a x = 0)
  --> ⊢ e a x = 0
  induction a using Nat.strong_induction_on generalizing x with
  | _ a ih =>
  --> ih : ∀ m < a, ∀ {x : ℝ}, m < N → m + K < n → 0 < x → e m x = 0
  have p := H.pos a ha
  --> p : 0 < Cf K T a 0
  refine ode_unique (m := lam a) (fun x hx => (d hn (-lam a - 1) hx).congr_deriv ?_) ?_ hx
  swap
  --> ⊢ e a 1 = 0
  · simp only [he, M.one, mul_one, sum_range_sub', Cf_zero hn]; /-> ⊢ 1 - (Cf K T a 0 - 0) / Cf K T a 0 = 0 -/ simp [p.ne']
  --> hx✝ : 0 < x✝
  --> ⊢ 1 * M.L a x + x * ((↑(lam a) * M.L a x + ∑ i ∈ range a, wt lam i * M.L i x) / x) - (∑ i ∈ range n, sh lam (Cf K T a) i (-↑(lam a) - 1) * M.L i x - (-↑(lam a) - 1) * ∑ i ∈ range n, (Cf K T a i - Cf K T a (i + 1)) * M.L i x) / x / Cf K T a 0 = (↑(lam a) + 1) * e a x / x
  rcases a with _ | a
  --> ih : ∀ m < 0, ∀ {x : ℝ}, m < N → m + K < n → 0 < x → e m x = 0;  ha : 0 < N;  hn : 0 + K < n
  --> p : 0 < Cf K T 0 0
  --> ⊢ 1 * M.L 0 x + x * ((↑(lam 0) * M.L 0 x + ∑ i ∈ range 0, wt lam i * M.L i x) / x) - (∑ i ∈ range n, sh lam (Cf K T 0) i (-↑(lam 0) - 1) * M.L i x - (-↑(lam 0) - 1) * ∑ i ∈ range n, (Cf K T 0 i - Cf K T 0 (i + 1)) * M.L i x) / x / Cf K T 0 0 = (↑(lam 0) + 1) * e 0 x / x
  · have k (i : ℕ) : sh lam (Cf K T 0) i (-lam 0 - 1) = 0 := by
      by_cases h : i < 0 + K + 1
      --> h : i < 0 + K + 1
      · simpa [p.ne'] using H.eq 0 ha i h
      --> h : ¬i < 0 + K + 1
      · exact z (by omega) _
    simp only [k, he, zero_mul, sum_const_zero, sum_range_zero]; field_simp; /-> ⊢ x * (M.L 0 x + (M.L 0 x * ↑(lam 0) + 0)) * Cf K T 0 0 - (0 - (-↑(lam 0) - 1) * ∑ x_1 ∈ range n, (Cf K T 0 x_1 - Cf K T 0 (x_1 + 1)) * M.L x_1 x) = (↑(lam 0) + 1) * (M.L 0 x * x * Cf K T 0 0 - ∑ x_1 ∈ range n, (Cf K T 0 x_1 - Cf K T 0 (x_1 + 1)) * M.L x_1 x) -/ ring
  --> ih : ∀ m < a + 1, ∀ {x : ℝ}, m < N → m + K < n → 0 < x → e m x = 0;  ha : a + 1 < N
  --> hn : a + 1 + K < n;  p : 0 < Cf K T (a + 1) 0
  --> ⊢ 1 * M.L (a + 1) x + x * ((↑(lam (a + 1)) * M.L (a + 1) x + ∑ i ∈ range (a + 1), wt lam i * M.L i x) / x) - (∑ i ∈ range n, sh lam (Cf K T (a + 1)) i (-↑(lam (a + 1)) - 1) * M.L i x - (-↑(lam (a + 1)) - 1) * ∑ i ∈ range n, (Cf K T (a + 1) i - Cf K T (a + 1) (i + 1)) * M.L i x) / x / Cf K T (a + 1) 0 = (↑(lam (a + 1)) + 1) * e (a + 1) x / x
  have p' := H.pos a (by omega)
  --> p' : 0 < Cf K T a 0
  have k (i : ℕ) : sh lam (Cf K T (a + 1)) i (-lam (a + 1) - 1) =
      Cf K T (a + 1) 0 / Cf K T a 0 * sh lam (Cf K T a) i (lam a) := by
    by_cases h : i < a + 1 + K + 1
    --> h : i < a + 1 + K + 1
    · have := H.eq _ ha i h
      --> this : sh lam (Cf K T (a + 1)) i (-↑(lam (a + 1)) - 1) * Cf K T (a + 1 - 1) 0 = if a + 1 = 0 then 0 else sh lam (Cf K T (a + 1 - 1)) i ↑(lam (a + 1 - 1)) * Cf K T (a + 1) 0
      simp at this; field_simp; /-> this : sh lam (Cf K T (a + 1)) i (-↑(lam (a + 1)) - 1) * Cf K T a 0 = sh lam (Cf K T a) i ↑(lam a) * Cf K T (a + 1) 0  ⊢ sh lam (Cf K T (a + 1)) i (-↑(lam (a + 1)) - 1) * Cf K T a 0 = Cf K T (a + 1) 0 * sh lam (Cf K T a) i ↑(lam a) -/ linarith
    --> h : ¬i < a + 1 + K + 1
    · rw [z (by omega), z (by omega)]; /-> ⊢ 0 = Cf K T (a + 1) 0 / Cf K T a 0 * 0 -/ simp
  have e0 := fun x => @ih a (by omega) x (by omega) (by omega)
  --> e0 : ∀ (x : ℝ), 0 < x → e a x = 0
  have e1 := (d (a := a) (by omega) (lam a) hx).unique ((hasDerivAt_const x 0).congr_of_eventuallyEq
    (Filter.eventually_of_mem (Ioi_mem_nhds hx) e0))
  --> e1 : 1 * M.L a x + x * ((↑(lam a) * M.L a x + ∑ i ∈ range a, wt lam i * M.L i x) / x) - (∑ i ∈ range n, sh lam (Cf K T a) i ↑(lam a) * M.L i x - ↑(lam a) * ∑ i ∈ range n, (Cf K T a i - Cf K T a (i + 1)) * M.L i x) / x / Cf K T a 0 = 0
  have e2 := e0 x hx
  --> e2 : e a x = 0
  simp only [k, he, mul_assoc (_ / _), ← mul_sum, sum_range_succ _ a, wt_eq lam a] at e2 ⊢
  --> e2 : x * M.L a x - (∑ i ∈ range n, (Cf K T a i - Cf K T a (i + 1)) * M.L i x) / Cf K T a 0 = 0
  --> ⊢ 1 * M.L (a + 1) x + x * ((↑(lam (a + 1)) * M.L (a + 1) x + (∑ i ∈ range a, wt lam i * M.L i x + (2 * ↑(lam a) + 1) * M.L a x)) / x) - (Cf K T (a + 1) 0 / Cf K T a 0 * ∑ i ∈ range n, sh lam (Cf K T a) i ↑(lam a) * M.L i x - …) / x / Cf K T (a + 1) 0 = (↑(lam (a + 1)) + 1) * (x * M.L (a + 1) x - (∑ i ∈ range n, (Cf K T (a + 1) i - Cf K T (a + 1) (i + 1)) * M.L i x) / Cf K T (a + 1) 0) / x
  linear_combination (norm := (field_simp; ring)) e1 + lam a / x * e2

lemma opX_moment (H : Band lam K T N) {a : ℕ} (ha : a < N) (i : ℕ) :
    ∫ x in Set.Ioo 0 1, x * M.L a x * M.L i x =
      (Cf K T a i - Cf K T a (i + 1)) / Cf K T a 0 / wt lam i := by
  rw [setIntegral_congr_fun measurableSet_Ioo (g := fun x => ∑ k ∈ range (a + K + i + 1),
    (Cf K T a k - Cf K T a (k + 1)) / Cf K T a 0 * (M.L k x * M.L i x)) fun x hx => by
      --> x : ℝ;  hx : x ∈ Set.Ioo 0 1
      --> ⊢ x * M.L a x * M.L i x = (fun x => ∑ k ∈ range (a + K + i + 1), (Cf K T a k - Cf K T a (k + 1)) / Cf K T a 0 * (M.L k x * M.L i x)) x
      simp only [M.times_x H ha (n := a + K + i + 1) (by omega) hx.1, sum_div, sum_mul]
      --> ⊢ ∑ i_1 ∈ range (a + K + i + 1), (Cf K T a i_1 - Cf K T a (i_1 + 1)) * M.L i_1 x / Cf K T a 0 * M.L i x = …
      exact sum_congr rfl fun _ _ => by ring,
    integral_finsetSum _ fun k _ => (((M.bdd k).mul (M.bdd i)).ioo.int measurableSet_Ioo).const_mul _]
  --> ⊢ ∑ i_1 ∈ range (a + K + i + 1), ∫ (a_1 : ℝ) in Set.Ioo 0 1, (Cf K T a i_1 - Cf K T a (i_1 + 1)) / Cf K T a 0 * (M.L i_1 a_1 * M.L i a_1) ∂volume = …
  simp [integral_const_mul, M.ortho, div_eq_mul_inv]

lemma ev_opX (H : Band lam K T N) (hn : n + K ≤ N) (c : ℕ → ℝ) (hx : 0 < x) :
    M.ev (n + K) (opX K T n c) x = x * M.ev n c x := by
  simp only [ev, opX_eq, sum_div, mul_sum, sum_mul]
  --> ⊢ ∑ x_1 ∈ range (n + K), ∑ i ∈ range n, wt lam x_1 * ((Cf K T x_1 i - Cf K T x_1 (i + 1)) * c i / Cf K T x_1 0) * M.L x_1 x = ∑ i ∈ range n, x * (wt lam i * c i * M.L i x)
  rw [sum_comm]
  --> ⊢ ∑ y ∈ range n, ∑ x_1 ∈ range (n + K), wt lam x_1 * ((Cf K T x_1 y - Cf K T x_1 (y + 1)) * c y / Cf K T x_1 0) * M.L x_1 x = …
  refine sum_congr rfl fun i hi => ?_
  --> i : ℕ;  hi : i ∈ range n
  --> ⊢ ∑ x_1 ∈ range (n + K), wt lam x_1 * ((Cf K T x_1 i - Cf K T x_1 (i + 1)) * c i / Cf K T x_1 0) * M.L x_1 x = x * (wt lam i * c i * M.L i x)
  rw [mem_range] at hi
  --> hi : i < n
  rw [mul_left_comm x, M.times_x H (n := n + K) (by omega) (by omega) hx, sum_div, mul_sum]
  --> ⊢ … = ∑ i_1 ∈ range (n + K), wt lam i * c i * ((Cf K T i i_1 - Cf K T i (i_1 + 1)) * M.L i_1 x / Cf K T i 0)
  refine sum_congr rfl fun a ha => ?_
  --> a : ℕ;  ha : a ∈ range (n + K)
  --> ⊢ wt lam a * ((Cf K T a i - Cf K T a (i + 1)) * c i / Cf K T a 0) * M.L a x = wt lam i * c i * ((Cf K T i a - Cf K T i (a + 1)) * M.L a x / Cf K T i 0)
  rw [mem_range] at ha
  --> ha : a < n + K
  have e := M.opX_moment H (a := a) (by omega) i
  --> e : ∫ (x : ℝ) in Set.Ioo 0 1, x * M.L a x * M.L i x = (Cf K T a i - Cf K T a (i + 1)) / Cf K T a 0 / wt lam i
  simp only [mul_right_comm _ (M.L a _)] at e
  --> e : ∫ (x : ℝ) in Set.Ioo 0 1, x * M.L i x * M.L a x = (Cf K T a i - Cf K T a (i + 1)) / Cf K T a 0 / wt lam i
  rw [M.opX_moment H (by omega), div_eq_div_iff (wt_pos _ _).ne' (wt_pos _ _).ne'] at e
  --> e : (Cf K T i a - Cf K T i (a + 1)) / Cf K T i 0 * wt lam i = … * wt lam a
  linear_combination -c i * M.L a x * e

lemma parseval {mu : ℕ → ℕ} (P : Muntz mu) {n' : ℕ} (h : n ≤ n') (m : ℕ) (c d : ℕ → ℕ → ℝ) :
    HasInt (fun z => P.ev m (fun j => M.ev n (c j) z.1) z.2 * P.ev m (fun j => M.ev n' (d j) z.1) z.2)
      (∑ j ∈ range m, wt mu j * ∑ a ∈ range n, wt lam a * c j a * d j a) := by
  refine (HasInt.sum (fun j => .sum (fun a => .sum (fun k => .sum (fun b =>
    (HasInt.prod (((M.bdd a).mul (M.bdd b)).ioo.int measurableSet_Ioo)
      (((P.bdd j).mul (P.bdd k)).ioo.int measurableSet_Ioo)).smul
      (wt mu j * wt lam a * c j a * wt mu k * wt lam b * d k b)) n') m) n) m).congr (fun z _ => ?_) ?_
  --> z : Pl;  x✝ : z ∈ Sq
  --> ⊢ ∑ i ∈ range m, ∑ i_1 ∈ range n, ∑ i_2 ∈ range m, ∑ i_3 ∈ range n', wt mu i * wt lam i_1 * c i i_1 * wt mu i_2 * wt lam i_3 * d i_2 i_3 * (M.L i_1 z.1 * M.L i_3 z.1 * (P.L i z.2 * P.L i_2 z.2)) = …
  · rw [ev, sum_mul]
    --> ⊢ … = ∑ i ∈ range m, wt mu i * M.ev n (c i) z.1 * P.L i z.2 * …
    refine sum_congr rfl fun j _ => ?_
    --> j : ℕ;  x✝ : j ∈ range m
    --> ⊢ ∑ i ∈ range n, ∑ i_1 ∈ range m, ∑ i_2 ∈ range n', wt mu j * wt lam i * c j i * wt mu i_1 * wt lam i_2 * d i_1 i_2 * (M.L i z.1 * M.L i_2 z.1 * (P.L j z.2 * P.L i_1 z.2)) = wt mu j * M.ev n (c j) z.1 * P.L j z.2 * …
    rw [Muntz.ev.eq_1 M n, mul_sum, sum_mul, sum_mul]
    --> ⊢ … = ∑ i ∈ range n, wt mu j * (wt lam i * c j i * M.L i z.1) * P.L j z.2 * …
    refine sum_congr rfl fun a _ => ?_
    --> a : ℕ;  x✝ : a ∈ range n
    --> ⊢ ∑ i ∈ range m, ∑ i_1 ∈ range n', wt mu j * wt lam a * c j a * wt mu i * wt lam i_1 * d i i_1 * (M.L a z.1 * M.L i_1 z.1 * (P.L j z.2 * P.L i z.2)) = wt mu j * (wt lam a * c j a * M.L a z.1) * P.L j z.2 * …
    simp only [ev, mul_sum, sum_mul]
    --> ⊢ … = ∑ x ∈ range m, ∑ i ∈ range n', … * (wt mu x * (wt lam i * d x i * M.L i z.1) * P.L x z.2)
    exact sum_congr rfl fun _ _ => sum_congr rfl fun _ _ => by ring
  --> ⊢ ∑ i ∈ range m, ∑ i_1 ∈ range n, ∑ i_2 ∈ range m, ∑ i_3 ∈ range n', wt mu i * wt lam i_1 * c i i_1 * wt mu i_2 * wt lam i_3 * d i_2 i_3 * ((∫ (x : ℝ) in Set.Ioo 0 1, M.L i_1 x * M.L i_3 x) * ∫ (x : ℝ) in Set.Ioo 0 1, P.L i x * P.L i_2 x) = ∑ j ∈ range m, …
  · simp only [mul_sum]
    --> ⊢ … = ∑ x ∈ range m, ∑ i ∈ range n, wt mu x * (wt lam i * c x i * d x i)
    refine sum_congr rfl fun j hj => sum_congr rfl fun a ha => ?_
    --> j : ℕ;  hj : j ∈ range m;  a : ℕ;  ha : a ∈ range n
    --> ⊢ ∑ i ∈ range m, ∑ i_1 ∈ range n', wt mu j * wt lam a * c j a * wt mu i * wt lam i_1 * d i i_1 * ((∫ (x : ℝ) in Set.Ioo 0 1, M.L a x * M.L i_1 x) * ∫ (x : ℝ) in Set.Ioo 0 1, P.L j x * P.L i x) = wt mu j * (wt lam a * c j a * d j a)
    have := wt_pos mu j; have := wt_pos lam a
    --> this✝ : 0 < wt mu j;  this : 0 < wt lam a
    rw [sum_eq_single_of_mem j hj fun k _ hk => by simp [P.ortho, hk.symm],
      sum_eq_single_of_mem a (range_mono h ha) fun b _ hb => by simp [M.ortho, hb.symm]]
    --> ⊢ wt mu j * wt lam a * c j a * wt mu j * wt lam a * d j a * ((∫ (x : ℝ) in Set.Ioo 0 1, M.L a x * M.L a x) * ∫ (x : ℝ) in Set.Ioo 0 1, P.L j x * P.L j x) = …
    simp only [ortho, if_true]; /-> ⊢ … * (1 / wt lam a * (1 / wt mu j)) = … -/ field_simp
end Muntz

end
end Quad

/-! ## A trial function made of two triangles -/
namespace Quad
open Set Filter Topology
noncomputable section

def Tri : Set Pl := {z | z ∈ Sq ∧ z.2 ≤ z.1}
def Low : Set Pl := Sq ∩ {z | z.2 < z.1}
lemma low_open : IsOpen {z : Pl | z.2 < z.1} := isOpen_lt continuous_snd continuous_fst
lemma Low_meas : MeasurableSet Low := Sq_meas.inter low_open.measurableSet

structure Piece where
  (u ux uy uxx uyy : Pl → ℝ)
  der : ∀ z ∈ Tri, HasD u (ux z) (uy z) z
  dxx : ∀ z ∈ Tri, ∃ b, HasD ux (uxx z) b z
  dyy : ∀ z ∈ Tri, ∃ b, HasD uy b (uyy z) z
  meas : Measurable ux ∧ Measurable uy ∧ Measurable uxx ∧ Measurable uyy
  bdd : Bd Tri u ∧ Bd Tri (fun z => z.1 ^ 1 * ux z) ∧ Bd Tri (fun z => z.1 ^ 1 * uy z) ∧
    Bd Tri (fun z => z.1 ^ 2 * uxx z) ∧ Bd Tri (fun z => z.1 ^ 2 * uyy z)

def Piece.res (P : Piece) (α β g : ℝ) (z : Pl) : ℝ := (Sm α β z + g * wq α β z) * P.u z -
  (px' α β z.1 * P.ux z + px α β z.1 * P.uxx z) - (px' β α z.2 * P.uy z + px β α z.2 * P.uyy z)

def pw (f g : Pl → ℝ) (z : Pl) : ℝ := if z.2 ≤ z.1 then f z else g z.swap

section
variable {f g fx fy gx gy : Pl → ℝ} {z : Pl} {α β : ℝ}
lemma pw_meas (hf : Measurable f) (hg : Measurable g) : Measurable (pw f g) :=
  Measurable.ite (measurableSet_le measurable_snd measurable_fst) hf (hg.comp measurable_swap)

lemma pw_bd {k : ℕ} (mf : Measurable f) (mg : Measurable g) (hf : Bd Tri (fun z => z.1 ^ k * f z))
    (hg : Bd Tri (fun z => z.1 ^ k * g z)) : Bd Sq (fun z => (z.1 + z.2) ^ k * pw f g z) := by
  have key {f : Pl → ℝ} (h : Bd Tri (fun z => z.1 ^ k * f z)) :
      ∃ C, ∀ z ∈ Tri, |(z.1 + z.2) ^ k * f z| ≤ C := by
    refine ((Bd.const (2 ^ k)).mul h).le.imp fun C hC z hz => le_trans ?_ (hC z hz)
    --> C : ℝ;  hC : ∀ z ∈ Tri, |2 ^ k * (z.1 ^ k * f z)| ≤ C;  z : Pl;  hz : z ∈ Tri
    --> ⊢ |(z.1 + z.2) ^ k * f z| ≤ |2 ^ k * (z.1 ^ k * f z)|
    obtain ⟨_, -, _, -⟩ := Sq_pos hz.1
    --> left✝¹ : 0 < z.1;  left✝ : 0 < z.2
    rw [← mul_assoc, ← mul_pow, abs_mul, abs_mul]; gcongr; /-> ⊢ z.1 + z.2 ≤ 2 * z.1 -/ linarith [hz.2]
  obtain ⟨C, hC⟩ := key hf; obtain ⟨D, hD⟩ := key hg
  --> C : ℝ;  hC : ∀ z ∈ Tri, |(z.1 + z.2) ^ k * f z| ≤ C;  D : ℝ
  --> hD : ∀ z ∈ Tri, |(z.1 + z.2) ^ k * g z| ≤ D
  refine ⟨Measurable.mul (by fun_prop) (pw_meas mf mg), max C D, fun z hz => ?_⟩
  --> z : Pl;  hz : z ∈ Sq  ⊢ |(z.1 + z.2) ^ k * pw f g z| ≤ max C D
  unfold pw; split_ifs with h
  --> h : z.2 ≤ z.1  ⊢ |(z.1 + z.2) ^ k * f z| ≤ max C D
  · exact le_max_of_le_left (hC z ⟨hz, h⟩)
  --> h : ¬z.2 ≤ z.1  ⊢ |(z.1 + z.2) ^ k * g (Prod.swap z)| ≤ max C D
  · rw [add_comm]; /-> ⊢ |(z.2 + z.1) ^ k * g (Prod.swap z)| ≤ max C D -/ exact le_max_of_le_right (hD z.swap ⟨Sq_swap hz, (not_le.1 h).le⟩)

lemma pw_off {a b : ℝ} (hz : z ∈ Sq) (ne : z.1 ≠ z.2) (hf : z ∈ Tri → HasD f a b z)
    (hg : ¬z.2 ≤ z.1 → z.swap ∈ Tri → HasD g b a z.swap) : HasD (pw f g) a b z := by
  rcases ne.lt_or_gt with h | h
  --> h : z.1 < z.2
  · exact (hg h.not_ge ⟨Sq_swap hz, h.le⟩).swap.near (isOpen_lt continuous_fst continuous_snd) h
      fun z h => if_neg (not_le.2 h)
  --> h : z.2 < z.1
  · exact (hf ⟨hz, h.le⟩).near low_open h fun z h => if_pos (le_of_lt h)

lemma pw_der (hz : z ∈ Sq) (hf : ∀ z ∈ Tri, HasD f (fx z) (fy z) z)
    (hg : ∀ z ∈ Tri, HasD g (gx z) (gy z) z)
    (m : ∀ x ∈ Ioo (0:ℝ) 1, f (x, x) = g (x, x) ∧ fx (x, x) = gy (x, x) ∧ fy (x, x) = gx (x, x)) :
    HasD (pw f g) (pw fx gy z) (pw fy gx z) z := by
  by_cases e : z.1 = z.2
  swap
  --> e : ¬z.1 = z.2
  · exact pw_off hz e (fun h => by simpa [pw, h.2] using hf z h)
      fun h k => by simpa only [pw, if_neg h] using hg _ k
  --> e : z.1 = z.2
  obtain ⟨x, y⟩ := z; obtain rfl : x = y := e
  --> x : ℝ  ⊢ HasD (pw f g) (pw fx gy (x, x)) (pw fy gx (x, x)) (x, x)
  obtain ⟨m0, m1, m2⟩ := m x hz.1
  --> m0 : f (x, x) = g (x, x);  m1 : fx (x, x) = gy (x, x);  m2 : fy (x, x) = gx (x, x)
  simp only [pw.eq_1 _ _ (x, x), le_rfl, if_true]
  --> ⊢ HasD (pw f g) (fx (x, x)) (fy (x, x)) (x, x)
  have a : HasFDerivWithinAt (pw f g) _ {z | z.2 ≤ z.1} (x, x) :=
    (hf (x, x) ⟨hz, le_rfl⟩).1.hasFDerivWithinAt.congr (fun z h => if_pos h) (if_pos le_rfl)
  --> a : HasFDerivWithinAt (pw f g) (lin (fx (x, x)) (fy (x, x))) {z | z.2 ≤ z.1} (x, x)
  have b : HasFDerivWithinAt (pw f g) _ {z | z.2 ≤ z.1}ᶜ (x, x) :=
    ((HasD.swap (z := (x, x)) (hg (x, x) ⟨hz, le_rfl⟩)).congr m1.symm m2.symm).1.hasFDerivWithinAt.congr
      (fun z h => if_neg h) ((if_pos le_rfl).trans m0)
  --> b : HasFDerivWithinAt (pw f g) (lin (fx (x, x)) (fy (x, x))) {z | z.2 ≤ z.1}ᶜ (x, x)
  exact ⟨by simpa using a.union b⟩

lemma pw_cont (hz : z ∈ Sq) (hf : ∀ z ∈ Tri, ContinuousAt f z) (hg : ∀ z ∈ Tri, ContinuousAt g z)
    (m : ∀ x ∈ Ioo (0:ℝ) 1, f (x, x) = g (x, x)) : ContinuousAt (pw f g) z := by
  have k (h : z.1 ≤ z.2) : ContinuousAt (fun z => g z.swap) z :=
    (hg z.swap ⟨Sq_swap hz, h⟩).comp continuous_swap.continuousAt
  rcases lt_trichotomy z.1 z.2 with h | h | h
  --> h : z.1 < z.2
  · exact (k h.le).congr (eventually_of_mem ((isOpen_lt continuous_fst continuous_snd).mem_nhds h)
      fun z h => (if_neg (not_le.2 h)).symm)
  --> h : z.1 = z.2
  · obtain ⟨x, y⟩ := z; obtain rfl : x = y := h
    --> x : ℝ  ⊢ ContinuousAt (pw f g) (x, x)
    rw [ContinuousAt, pw, if_pos le_rfl]
    --> ⊢ Tendsto (pw f g) (𝓝 (x, x)) (𝓝 (f (x, x)))
    exact Tendsto.if' (hf (x, x) ⟨hz, le_rfl⟩) (by rw [m x hz.1]; /-> ⊢ Tendsto (fun a => g (Prod.swap a)) (𝓝 (x, x)) (𝓝 (g (x, x))) -/ exact k le_rfl)
  --> h : z.2 < z.1
  · exact (hf z ⟨hz, h.le⟩).congr (eventually_of_mem (low_open.mem_nhds h) fun z h => (if_pos (le_of_lt h)).symm)

lemma one_side {ux uxx : Pl → ℝ} (α β : ℝ) (m : Measurable ux) (b1 : Bd Sq (fun z => (z.1 + z.2) * ux z))
    (b2 : Bd Sq (fun z => (z.1 + z.2) ^ 2 * uxx z)) (c : ∀ z ∈ Sq, ContinuousAt ux z)
    (d : ∀ z ∈ Sq, z.1 ≠ z.2 → ∃ b, HasD ux (uxx z) b z) :
    Bd Sq (fun z => (z.1 + z.2) * (px' α β z.1 * ux z + px α β z.1 * uxx z)) ∧ ∀ f fx, AX f fx →
    HasInt (fun z => (px' α β z.1 * ux z + px α β z.1 * uxx z) * f z + px α β z.1 * ux z * fx z) 0 := by
  have b : Bd Sq (fun z => (z.1 + z.2) * (px' α β z.1 * ux z + px α β z.1 * uxx z)) := by
    have := bd_xS one_pos one_pos
    --> this : Bd Sq fun z => z.1 / Sm 1 1 z
    have : Bd Sq (fun z => px' α β z.1 * ((z.1 + z.2) * ux z) +
      z.1 / Sm 1 1 z * (1 - z.1) * (β + α * z.1) * ((z.1 + z.2) ^ 2 * uxx z)) := by unfold px'; /-> ⊢ Bd Sq fun z => (β + 2 * (α - β) * z.1 - 3 * α * z.1 ^ 2) * ((z.1 + z.2) * ux z) + … -/ bd
    convert this using 1; ext z; simp only [px, Sm, one_mul]
    --> z : Pl
    --> ⊢ (z.1 + z.2) * (px' α β z.1 * ux z + z.1 * (1 - z.1) * (β + α * z.1) * uxx z) = px' α β z.1 * ((z.1 + z.2) * ux z) + z.1 / (z.1 + z.2) * (1 - z.1) * (β + α * z.1) * ((z.1 + z.2) ^ 2 * uxx z)
    by_cases h : z.1 + z.2 = 0
    --> h : z.1 + z.2 = 0
    · simp [h]
    --> h : ¬z.1 + z.2 = 0
    · field_simp
  refine ⟨b, fun f fx h => (h.flux (A := fun z => (β + α * z.1) * ux z) (by fun_prop) ?_ b
    (fun z hz => ?_) fun z hz ne => ?_).congr (fun z _ => by unfold px; ring) rfl⟩
  --> f fx : Pl → ℝ;  h : AX f fx  ⊢ Bd Sq fun z => (z.1 + z.2) * ((β + α * z.1) * ux z)
  · simp only [mul_left_comm (_ + _) (β + _)]; /-> ⊢ Bd Sq fun z => (β + α * z.1) * ((z.1 + z.2) * ux z) -/ bd
  --> f fx : Pl → ℝ;  h : AX f fx;  z : Pl;  hz : z ∈ Sq
  --> ⊢ ContinuousAt (fun x => (β + α * (x, z.2).1) * ux (x, z.2)) z.1
  · exact ContinuousAt.mul (by fun_prop) (ContinuousAt.comp (f := fun x => (x, z.2)) (c z hz) (by fun_prop))
  --> f fx : Pl → ℝ;  h : AX f fx;  z : Pl;  hz : z ∈ Sq;  ne : z.1 ≠ z.2
  --> ⊢ HasDerivAt (fun x => x * (1 - x) * ((β + α * (x, z.2).1) * ux (x, z.2))) … z.1
  · obtain ⟨_, _⟩ := d z hz ne
    --> h✝ : HasD ux (uxx z) w✝ z
    apply HasD.dx (f := fun z => z.1 * (1 - z.1) * ((β + α * z.1) * ux z))
    --> ⊢ HasD (fun z => z.1 * (1 - z.1) * ((β + α * z.1) * ux z)) (px' α β z.1 * ux z + px α β z.1 * uxx z) ?m.734 z
    apply HasD.congr (hb := rfl)
    --> ⊢ HasD (fun z => z.1 * (1 - z.1) * ((β + α * z.1) * ux z)) ?m.738 ?m.734 z
    · hd
    --> ⊢ z.1 * (1 - z.1) * ((β + α * z.1) * uxx z + ux z * (0 + (α * 1 + z.1 * 0))) + (β + α * z.1) * ux z * (z.1 * (0 - 1) + (1 - z.1) * 1) = px' α β z.1 * ux z + px α β z.1 * uxx z
    · unfold px px'; /-> ⊢ … = (β + 2 * (α - β) * z.1 - 3 * α * z.1 ^ 2) * ux z + z.1 * (1 - z.1) * (β + α * z.1) * uxx z -/ ring

lemma glue (P R : Piece) (ha : 0 < α) (hb : 0 < β) (g : ℝ) (m : ∀ x ∈ Ioo (0:ℝ) 1,
    P.u (x, x) = R.u (x, x) ∧ P.ux (x, x) = R.uy (x, x) ∧ P.uy (x, x) = R.ux (x, x)) :
    Trial α β g (pw P.u R.u) (pw P.ux R.uy) (pw P.uy R.ux) (pw (P.res α β g) (R.res β α g)) := by
  obtain ⟨p1, p2, p3, p4⟩ := P.meas; obtain ⟨q1, q2, q3, q4⟩ := R.meas
  --> p1 : Measurable P.ux;  p2 : Measurable P.uy;  p3 : Measurable P.uxx;  p4 : Measurable P.uyy
  --> q1 : Measurable R.ux;  q2 : Measurable R.uy;  q3 : Measurable R.uxx;  q4 : Measurable R.uyy
  obtain ⟨a0, a1, a2, a3, a4⟩ := P.bdd; obtain ⟨c0, c1, c2, c3, c4⟩ := R.bdd
  --> a0 : Bd Tri P.u;  a1 : Bd Tri fun z => z.1 ^ 1 * P.ux z;  a2 : Bd Tri fun z => z.1 ^ 1 * P.uy z
  --> a3 : Bd Tri fun z => z.1 ^ 2 * P.uxx z;  a4 : Bd Tri fun z => z.1 ^ 2 * P.uyy z;  c0 : Bd Tri R.u
  --> c1 : Bd Tri fun z => z.1 ^ 1 * R.ux z;  c2 : Bd Tri fun z => z.1 ^ 1 * R.uy z
  --> c3 : Bd Tri fun z => z.1 ^ 2 * R.uxx z;  c4 : Bd Tri fun z => z.1 ^ 2 * R.uyy z
  have b0 := pw_bd (k := 0) a0.meas c0.meas (by simpa) (by simpa)
  --> b0 : Bd Sq fun z => (z.1 + z.2) ^ 0 * pw P.u R.u z
  have b1 := pw_bd p1 q2 a1 c2; have b2 := pw_bd p2 q1 a2 c1
  --> b1 : Bd Sq fun z => (z.1 + z.2) ^ 1 * pw P.ux R.uy z
  --> b2 : Bd Sq fun z => (z.1 + z.2) ^ 1 * pw P.uy R.ux z
  simp only [pow_one, pow_zero, one_mul] at b0 b1 b2
  --> b0 : Bd Sq fun z => pw P.u R.u z;  b1 : Bd Sq fun z => (z.1 + z.2) * pw P.ux R.uy z
  --> b2 : Bd Sq fun z => (z.1 + z.2) * pw P.uy R.ux z
  have cx (P : Piece) (z) (h : z ∈ Tri) : ContinuousAt P.ux z := (P.dxx z h).elim fun _ d => d.1.continuousAt
  have cy (P : Piece) (z) (h : z ∈ Tri) : ContinuousAt P.uy z := (P.dyy z h).elim fun _ d => d.1.continuousAt
  have D (z) (hz : z ∈ Sq) := And.intro (pw_der hz P.der R.der m) (And.intro
    (pw_cont hz (cx P) (cy R) fun x h => (m x h).2.1) (pw_cont hz (cy P) (cx R) fun x h => (m x h).2.2))
  --> D : ∀ z ∈ Sq, HasD (pw P.u R.u) (pw P.ux R.uy z) (pw P.uy R.ux z) z ∧ ContinuousAt (pw P.ux R.uy) z ∧ ContinuousAt (pw P.uy R.ux) z
  choose! s1 Px using P.dxx; choose! s2 Py using P.dyy; choose! t1 Rx using R.dxx; choose! t2 Ry using R.dyy
  --> s1 : Pl → ℝ;  Px : ∀ z ∈ Tri, HasD P.ux (P.uxx z) (s1 z) z;  s2 : Pl → ℝ
  --> Py : ∀ z ∈ Tri, HasD P.uy (s2 z) (P.uyy z) z;  t1 : Pl → ℝ
  --> Rx : ∀ z ∈ Tri, HasD R.ux (R.uxx z) (t1 z) z;  t2 : Pl → ℝ
  --> Ry : ∀ z ∈ Tri, HasD R.uy (t2 z) (R.uyy z) z
  obtain ⟨bX, X⟩ := one_side α β (pw_meas p1 q2) b1 (pw_bd p3 q4 a3 c4) (fun z h => (D z h).2.1)
    fun z hz ne => ⟨pw s1 t2 z, pw_off hz ne (fun h => by rw [pw, pw, if_pos h.2, if_pos h.2]; /-> z : Pl;  hz : z ∈ Sq;  ne : z.1 ≠ z.2;  h : z ∈ Tri  ⊢ HasD P.ux (P.uxx z) (s1 z) z -/ exact Px z h)
      fun h k => by rw [pw, pw, if_neg h, if_neg h]; /-> z : Pl;  hz : z ∈ Sq;  ne : z.1 ≠ z.2;  h : ¬z.2 ≤ z.1;  k : Prod.swap z ∈ Tri  ⊢ HasD R.uy (t2 (Prod.swap z)) (R.uyy (Prod.swap z)) (Prod.swap z) -/ exact Ry _ k⟩
  --> bX : Bd Sq fun z => (z.1 + z.2) * (px' α β z.1 * pw P.ux R.uy z + px α β z.1 * pw P.uxx R.uyy z)
  --> X : ∀ (f fx : Pl → ℝ), AX f fx → HasInt (fun z => (px' α β z.1 * pw P.ux R.uy z + px α β z.1 * pw P.uxx R.uyy z) * f z + px α β z.1 * pw P.ux R.uy z * fx z) 0
  obtain ⟨bY, Y⟩ := one_side (ux := fun z => pw P.uy R.ux z.swap) (uxx := fun z => pw P.uyy R.uxx z.swap) β α
    ((pw_meas p2 q1).comp measurable_swap) (by simpa [add_comm] using b2.swap)
    (by simpa [add_comm] using (pw_bd p4 q3 a4 c3).swap)
    (fun z h => (D _ (Sq_swap h)).2.2.comp continuous_swap.continuousAt)
    fun z hz ne => ⟨pw s2 t1 z.swap, HasD.swap (pw_off (Sq_swap hz) ne.symm
      (fun h => by rw [pw, pw, if_pos h.2, if_pos h.2]; /-> z : Pl;  hz : z ∈ Sq;  ne : z.1 ≠ z.2;  h : Prod.swap z ∈ Tri  ⊢ HasD P.uy (s2 (Prod.swap z)) (P.uyy (Prod.swap z)) (Prod.swap z) -/ exact Py _ h)
      fun h k => by rw [pw, pw, if_neg h, if_neg h]; /-> z : Pl;  hz : z ∈ Sq;  ne : z.1 ≠ z.2;  h : ¬(Prod.swap z).2 ≤ (Prod.swap z).1;  k : (Prod.swap z).swap ∈ Tri  ⊢ HasD R.ux (R.uxx (Prod.swap z).swap) (t1 (Prod.swap z).swap) (Prod.swap z).swap -/ exact Rx _ k)⟩
  --> bY : Bd Sq fun z => (z.1 + z.2) * (px' β α z.1 * pw P.uy R.ux (Prod.swap z) + px β α z.1 * pw P.uyy R.uxx (Prod.swap z))
  --> Y : ∀ (f fx : Pl → ℝ), AX f fx → HasInt (fun z => (px' β α z.1 * pw P.uy R.ux (Prod.swap z) + px β α z.1 * pw P.uyy R.uxx (Prod.swap z)) * f z + px β α z.1 * pw P.uy R.ux (Prod.swap z) * fx z) 0
  have e (z : Pl) : pw (P.res α β g) (R.res β α g) z = (Sm α β z + g * wq α β z) * pw P.u R.u z -
      (px' α β z.1 * pw P.ux R.uy z + px α β z.1 * pw P.uxx R.uyy z) -
      (px' β α z.2 * pw P.uy R.ux z + px β α z.2 * pw P.uyy R.uxx z) := by
    unfold pw; split_ifs
    --> h✝ : z.2 ≤ z.1
    --> ⊢ P.res α β g z = (Sm α β z + g * wq α β z) * P.u z - (px' α β z.1 * P.ux z + px α β z.1 * P.uxx z) - (px' β α z.2 * P.uy z + px β α z.2 * P.uyy z)
    · rfl
    --> h✝ : ¬z.2 ≤ z.1
    --> ⊢ R.res β α g (Prod.swap z) = (Sm α β z + g * wq α β z) * R.u (Prod.swap z) - (px' α β z.1 * R.uy (Prod.swap z) + px α β z.1 * R.uyy (Prod.swap z)) - (px' β α z.2 * R.ux (Prod.swap z) + px β α z.2 * R.uxx (Prod.swap z))
    · simp only [Piece.res, Sm_swap, wq_swap, Prod.fst_swap, Prod.snd_swap]; /-> ⊢ … - … - (px' α β z.1 * R.uy (Prod.swap z) + px α β z.1 * R.uyy (Prod.swap z)) = (Sm α β z + g * wq α β z) * R.u (Prod.swap z) - (px' α β z.1 * R.uy (Prod.swap z) + px α β z.1 * R.uyy (Prod.swap z)) - (px' β α z.2 * R.ux (Prod.swap z) + px β α z.2 * R.uxx (Prod.swap z)) -/ ring
  refine ⟨.of b0 (pw_meas p1 q2) (pw_meas p2 q1) (fun z h => (D z h).1) ((b1.pow 2).add (b2.pow 2)).over
    fun z hz => ?_, D, ?_, fun f fx fy h => ((X _ _ h.x).add (Y _ _ h.y).swap).congr (fun z _ => ?_) (by simp)⟩
  --> z : Pl;  hz : z ∈ Sq
  --> ⊢ z.1 * (1 - z.1) * pw P.ux R.uy z ^ 2 + z.2 * (1 - z.2) * pw P.uy R.ux z ^ 2 ≤ (((z.1 + z.2) * pw P.ux R.uy z) ^ 2 + ((z.1 + z.2) * pw P.uy R.ux z) ^ 2) / (z.1 + z.2)
  · obtain ⟨_, -, _, -⟩ := Sq_pos hz
    --> left✝¹ : 0 < z.1;  left✝ : 0 < z.2
    have p : 0 ≤ (z.2 + z.1 ^ 2) * pw P.ux R.uy z ^ 2 + (z.1 + z.2 ^ 2) * pw P.uy R.ux z ^ 2 := by positivity
    exact sub_nonneg.1 (p.trans_eq (by field_simp; /-> ⊢ (z.2 + z.1 ^ 2) * pw P.ux R.uy z ^ 2 + (z.1 + z.2 ^ 2) * pw P.uy R.ux z ^ 2 = (z.1 + z.2) * (pw P.ux R.uy z ^ 2 + pw P.uy R.ux z ^ 2) - (z.1 * pw P.ux R.uy z ^ 2 * (1 - z.1) + z.2 * pw P.uy R.ux z ^ 2 * (1 - z.2)) -/ ring))
  --> ⊢ Bd Sq fun z => (z.1 + z.2) * pw (P.res α β g) (R.res β α g) z
  · convert ((((Bd.fst.add .snd).mul (bd_pot ha hb g)).mul b0).sub bX).sub bY.swap using 1
    --> ⊢ (fun z => …) = fun z => (z.1 + z.2) * (Sm α β z + g * wq α β z) * pw P.u R.u z - (z.1 + z.2) * (px' α β z.1 * pw P.ux R.uy z + px α β z.1 * pw P.uxx R.uyy z) - ((Prod.swap z).1 + (Prod.swap z).2) * (px' β α (Prod.swap z).1 * pw P.uy R.ux (Prod.swap z).swap + px β α (Prod.swap z).1 * pw P.uyy R.uxx (Prod.swap z).swap)
    ext z; simp only [e, Prod.swap_swap, Prod.fst_swap, Prod.snd_swap]; /-> z : Pl  ⊢ (z.1 + z.2) * ((Sm α β z + g * wq α β z) * pw P.u R.u z - … - (px' β α z.2 * pw P.uy R.ux z + px β α z.2 * pw P.uyy R.uxx z)) = (z.1 + z.2) * (Sm α β z + g * wq α β z) * pw P.u R.u z - (z.1 + z.2) * (px' α β z.1 * pw P.ux R.uy z + px α β z.1 * pw P.uxx R.uyy z) - (z.2 + z.1) * (px' β α z.2 * pw P.uy R.ux z + px β α z.2 * pw P.uyy R.uxx z) -/ ring
  --> f fx fy : Pl → ℝ;  h : Adm f fx fy;  z : Pl;  x✝ : z ∈ Sq  ⊢ (long)
  · simp only [e, Prod.swap_swap, Prod.fst_swap]; ring

lemma integral_halves {F : Pl → ℝ} (i : Integrable F (volume.restrict Sq))
    (h : ∀ z : Pl, z.2 ≤ z.1 → ¬z.1 ≤ z.2 → F z = f z ∧ F z.swap = g z) :
    ∫ z in Sq, F z = (∫ z in Low, f z) + ∫ z in Low, g z := by
  have m := low_open.measurableSet
  --> m : MeasurableSet {z | z.2 < z.1}
  have k := ((HasInt.of (i.indicator m)).add (HasInt.of ((HasInt.of i).swap.1.indicator m)).swap).2
  --> k : ∫ (z : Pl) in Sq, {z | z.2 < z.1}.indicator F z + {z | z.2 < z.1}.indicator (fun z => F (Prod.swap z)) (Prod.swap z) = (∫ (z : Pl) in Sq, {z | z.2 < z.1}.indicator F z) + ∫ (z : Pl) in Sq, {z | z.2 < z.1}.indicator (fun z => F (Prod.swap z)) z
  rw [setIntegral_indicator m, setIntegral_indicator m] at k
  --> k : … = ∫ (x : Pl) in Sq ∩ {z | z.2 < z.1}, F x ∂volume + ∫ (x : Pl) in Sq ∩ {z | z.2 < z.1}, F (Prod.swap x) ∂volume
  rw [← setIntegral_congr_fun Low_meas fun z hz => (h z hz.2.le hz.2.not_ge).1,
    ← setIntegral_congr_fun (g := g) Low_meas fun z hz => (h z hz.2.le hz.2.not_ge).2]
  --> ⊢ ∫ (z : Pl) in Sq, F z = ∫ (x : Pl) in Low, F x ∂volume + ∫ (x : Pl) in Low, F (Prod.swap x) ∂volume
  refine Eq.trans (integral_congr_ae (ae_restrict_of_ae ?_)) k
  --> ⊢ ∀ᵐ (x : Pl), F x = {z | z.2 < z.1}.indicator F x + {z | z.2 < z.1}.indicator (fun z => F (Prod.swap z)) (Prod.swap x)
  have : ∀ᵐ z : Pl, z.2 ≠ z.1 := (Measure.ae_prod_iff_ae_ae
    (isOpen_ne_fun continuous_snd continuous_fst).measurableSet).2 (.of_forall fun x => volume.ae_ne x)
  filter_upwards [this] with z hz
  --> z : Pl;  hz : z.2 ≠ z.1
  --> ⊢ F z = {z | z.2 < z.1}.indicator F z + {z | z.2 < z.1}.indicator (fun z => F (Prod.swap z)) (Prod.swap z)
  rcases hz.lt_or_gt with h | h <;> simp [h, h.not_gt]
end

/-! Duffy's coordinates `(x, v)` on a triangle: `y = x v / dd κ v`. -/
def dd (κ v : ℝ) : ℝ := κ - (κ - 1) * v
def Vv (κ : ℝ) (z : Pl) : ℝ := κ * z.2 / (z.1 + (κ - 1) * z.2)
def duffy (κ : ℝ) (w : Pl) : Pl := (w.1, w.1 * w.2 / dd κ w.2)

section
variable {κ : ℝ} {z w : Pl}
lemma dd_ge (hk : 1 ≤ κ) {v : ℝ} (hv : v ≤ 1) : 1 ≤ dd κ v := by unfold dd; /-> ⊢ 1 ≤ κ - (κ - 1) * v -/ nlinarith
lemma Vv_mem (hk : 1 ≤ κ) (hz : z ∈ Tri) : Vv κ z ∈ Ioc 0 1 := by
  obtain ⟨_, -, _, -⟩ := Sq_pos hz.1; have := sub_nonneg.2 hk
  --> left✝¹ : 0 < z.1;  left✝ : 0 < z.2;  this : 0 ≤ κ - 1
  unfold Vv; /-> ⊢ κ * z.2 / (z.1 + (κ - 1) * z.2) ∈ Ioc 0 1 -/ exact ⟨by positivity, (div_le_one (by positivity)).2 (by linarith [hz.2])⟩
lemma Vv_duffy (hk : 1 ≤ κ) (hw : w ∈ Sq) : Vv κ (duffy κ w) = w.2 := by
  obtain ⟨_, -, _, -⟩ := Sq_pos hw; have := sub_nonneg.2 hk; have := dd_ge hk hw.2.2.le
  --> left✝¹ : 0 < w.1;  left✝ : 0 < w.2;  this✝ : 0 ≤ κ - 1;  this : 1 ≤ dd κ w.2
  simp only [Vv, duffy]; rw [div_eq_iff (by positivity)]; field_simp; unfold dd; /-> ⊢ κ = κ - (κ - 1) * w.2 + w.2 * (κ - 1) -/ ring
lemma Vv_der (hk : 1 ≤ κ) (hz : z ∈ Tri) :
    HasD (Vv κ) (-(Vv κ z * dd κ (Vv κ z) / κ) / z.1) (dd κ (Vv κ z) ^ 2 / κ / z.1) z := by
  obtain ⟨_, -, _, -⟩ := Sq_pos hz.1; have := sub_nonneg.2 hk
  --> left✝¹ : 0 < z.1;  left✝ : 0 < z.2;  this : 0 ≤ κ - 1
  unfold Vv dd; apply HasD.congr
  --> ⊢ HasD (fun z => κ * z.2 / (z.1 + (κ - 1) * z.2)) ?a ?b z
  · hd
  --> ⊢ ((κ * 0 + z.2 * 0) * (z.1 + (κ - 1) * z.2) - κ * z.2 * (1 + ((κ - 1) * 0 + z.2 * 0))) / (z.1 + (κ - 1) * z.2) ^ 2 = -(κ * z.2 / (z.1 + (κ - 1) * z.2) * (κ - (κ - 1) * (κ * z.2 / (z.1 + (κ - 1) * z.2))) / κ) / z.1
  all_goals (field_simp; ring)

lemma integral_duffy (hk : 1 ≤ κ) (F : Pl → ℝ) :
    ∫ z in Low, F z = ∫ w in Sq, w.1 * κ / dd κ w.2 ^ 2 * F (duffy κ w) := by
  have := sub_nonneg.2 hk
  --> this : 0 ≤ κ - 1
  have im : Low = duffy κ '' Sq := by
    refine Subset.antisymm (fun z hz => ?_) (image_subset_iff.2 fun w hw => ?_)
    --> z : Pl;  hz : z ∈ Low  ⊢ z ∈ duffy κ '' Sq
    · obtain ⟨_, -, _, -⟩ := Sq_pos hz.1
      --> left✝¹ : 0 < z.1;  left✝ : 0 < z.2
      have lt : z.2 < z.1 := hz.2
      have v := Vv_mem hk ⟨hz.1, lt.le⟩
      --> v : Vv κ z ∈ Ioc 0 1
      have := dd_ge hk v.2
      --> this : 1 ≤ dd κ (Vv κ z)
      refine ⟨(z.1, Vv κ z), ⟨hz.1.1, v.1, (div_lt_one (by positivity)).2 (by linarith)⟩, Prod.ext rfl ?_⟩
      --> ⊢ (duffy κ (z.1, Vv κ z)).2 = z.2
      simp only [duffy]; rw [div_eq_iff (by positivity), dd, Vv]; field_simp; /-> ⊢ z.1 = z.1 + z.2 * (κ - 1) - z.2 * (κ - 1) -/ ring
    --> w : Pl;  hw : w ∈ Sq  ⊢ w ∈ duffy κ ⁻¹' Low
    · obtain ⟨_, _, _, _⟩ := Sq_pos hw; have := dd_ge hk hw.2.2.le
      --> left✝² : 0 < w.1;  left✝¹ : 0 < 1 - w.1;  left✝ : 0 < w.2;  right✝ : 0 < 1 - w.2;  this : 1 ≤ dd κ w.2
      have lt : w.1 * w.2 / dd κ w.2 < w.1 := by rw [div_lt_iff₀ (by positivity)]; /-> ⊢ w.1 * w.2 < w.1 * dd κ w.2 -/ nlinarith
      exact ⟨⟨hw.1, by simp only [duffy]; positivity, lt.trans hw.1.2⟩, lt⟩
  have d (w) (hw : w ∈ Sq) : HasD (fun w => w.1 * w.2 / dd κ w.2) (w.2 / dd κ w.2) (w.1 * κ / dd κ w.2 ^ 2) w := by
    have := dd_ge hk hw.2.2.le
    --> this : 1 ≤ dd κ w.2
    have : HasD (fun w => dd κ w.2) _ _ w := (HasD.const κ).sub ((HasD.const (κ - 1)).mul .snd)
    --> this : HasD (fun w => dd κ w.2) (0 - ((κ - 1) * 0 + w.2 * 0)) (0 - ((κ - 1) * 1 + w.2 * 0)) w
    apply HasD.congr
    --> ⊢ HasD (fun w => w.1 * w.2 / dd κ w.2) ?a ?b w
    · hd
    --> ⊢ ((w.1 * 0 + w.2 * 1) * dd κ w.2 - w.1 * w.2 * (0 - ((κ - 1) * 0 + w.2 * 0))) / dd κ w.2 ^ 2 = w.2 / dd κ w.2
    all_goals (field_simp; unfold dd; ring)
  rw [im, integral_image_eq_integral_abs_det_fderiv_smul (f := duffy κ) volume Sq_meas
    (fun w hw => (HasD.fst.1.prodMk (d w hw).1).hasFDerivWithinAt)
    fun z hz w hw e => Prod.ext (Prod.ext_iff.1 e).1 (by rw [← Vv_duffy hk hz, e, Vv_duffy hk hw])]
  --> ⊢ ∫ (x : Pl) in Sq, |((lin 1 0).prod (lin (x.2 / dd κ x.2) (x.1 * κ / dd κ x.2 ^ 2))).det| • F (duffy κ x) = …
  refine setIntegral_congr_fun Sq_meas fun w hw => ?_
  --> w : Pl;  hw : w ∈ Sq
  --> ⊢ |((lin 1 0).prod (lin (w.2 / dd κ w.2) (w.1 * κ / dd κ w.2 ^ 2))).det| • F (duffy κ w) = …
  have := hw.1.1
  --> this : 0 < w.1
  simp only [det_lin, one_mul, zero_mul, sub_zero]; rw [abs_of_nonneg (by positivity)]; /-> ⊢ (w.1 * κ / dd κ w.2 ^ 2) • F (duffy κ w) = w.1 * κ / dd κ w.2 ^ 2 * F (duffy κ w) -/ rfl

def Box : Set Pl := Ioc 0 1 ×ˢ Ioc 0 1
lemma Box_snd : Bd Box (fun w => w.2) :=
  ⟨measurable_snd, 1, fun _ h => (abs_of_pos h.2.1).trans_le h.2.2⟩

/-- `U a r` is `(x d/dx)^a (d/dv)^r` of `U 0 0`. -/
structure Jet (U : ℕ → ℕ → Pl → ℝ) : Prop where
  bdd : ∀ a r, Bd Box (U a r)
  der : ∀ a r w, r < 2 → 0 < w.1 → 0 < w.2 → HasD (U a r) (U (a + 1) r w / w.1) (U a (r + 1) w) w

def pull (κ : ℝ) (k : ℕ) (F : Pl → ℝ) (z : Pl) : ℝ := F (z.1, Vv κ z) / z.1 ^ k

lemma pull_bd (hk : 1 ≤ κ) (k : ℕ) {F : Pl → ℝ} (h : Bd Box F) :
    Measurable (pull κ k F) ∧ Bd Tri (fun z => z.1 ^ k * pull κ k F z) := by
  have := h.meas
  --> this : Measurable F
  have m : Measurable (pull κ k F) := by unfold pull Vv; /-> ⊢ Measurable fun z => F (z.1, κ * z.2 / (z.1 + (κ - 1) * z.2)) / z.1 ^ k -/ fun_prop
  refine ⟨m, (h.comp (p := fun z => (z.1, Vv κ z)) (by unfold Vv; /-> ⊢ Measurable fun z => (z.1, κ * z.2 / (z.1 + (κ - 1) * z.2)) -/ fun_prop)
    fun z hz => ⟨Ioo_subset_Ioc_self hz.1.1, Vv_mem hk hz⟩).congr (by fun_prop) fun z hz => ?_⟩
  --> z : Pl;  hz : z ∈ Tri  ⊢ z.1 ^ k * pull κ k F z = F (z.1, Vv κ z)
  have := hz.1.1.1; unfold pull; /-> this : 0 < z.1  ⊢ z.1 ^ k * (F (z.1, Vv κ z) / z.1 ^ k) = F (z.1, Vv κ z) -/ field_simp

def Jet.piece {U : ℕ → ℕ → Pl → ℝ} (J : Jet U) (hk : 1 ≤ κ) : Piece :=
  have d (a r : ℕ) (h : r < 2) {z : Pl} (hz : z ∈ Tri) := HasD.fst.comp2 (Vv_der hk hz)
    (J.der a r (z.1, Vv κ z) h hz.1.1.1 (Vv_mem hk hz).1)
  { u := pull κ 0 (U 0 0)
    ux := pull κ 1 fun w => U 1 0 w - w.2 * dd κ w.2 / κ * U 0 1 w
    uy := pull κ 1 fun w => dd κ w.2 ^ 2 / κ * U 0 1 w
    uxx := pull κ 2 fun w => U 2 0 w - U 1 0 w +
      w.2 * dd κ w.2 / κ * (2 * dd κ w.2 / κ * U 0 1 w + w.2 * dd κ w.2 / κ * U 0 2 w - 2 * U 1 1 w)
    uyy := pull κ 2 fun w => dd κ w.2 ^ 3 / κ ^ 2 * (2 * (1 - κ) * U 0 1 w + dd κ w.2 * U 0 2 w)
    der := fun z hz => by
      --> ⊢ HasD (pull κ 0 (U 0 0)) (pull κ 1 (fun w => U 1 0 w - w.2 * dd κ w.2 / κ * U 0 1 w) z) (pull κ 1 (fun w => dd κ w.2 ^ 2 / κ * U 0 1 w) z) z
      have := d 0 0 two_pos hz; have := hz.1.1.1
      --> this✝ : HasD (fun z => U 0 0 (z.1, Vv κ z)) (U (0 + 1) 0 (z.1, Vv κ z) / (z.1, Vv κ z).1 * 1 + U 0 (0 + 1) (z.1, Vv κ z) * (-(Vv κ z * dd κ (Vv κ z) / κ) / z.1)) (U (0 + 1) 0 (z.1, Vv κ z) / (z.1, Vv κ z).1 * 0 + U 0 (0 + 1) (z.1, Vv κ z) * (dd κ (Vv κ z) ^ 2 / κ / z.1)) z
      --> this : 0 < z.1
      unfold pull; apply HasD.congr
      --> ⊢ HasD (fun z => U 0 0 (z.1, Vv κ z) / z.1 ^ 0) ?a ?b z
      · hd
      --> ⊢ ((U (0 + 1) 0 (z.1, Vv κ z) / (z.1, Vv κ z).1 * 1 + U 0 (0 + 1) (z.1, Vv κ z) * (-(Vv κ z * dd κ (Vv κ z) / κ) / z.1)) * z.1 ^ 0 - U 0 0 (z.1, Vv κ z) * (↑0 * z.1 ^ (0 - 1) * 1)) / (z.1 ^ 0) ^ 2 = … (z.1, Vv κ z) / z.1 ^ 1
      all_goals (norm_num; ring)
    dxx := fun z hz => by
      --> ⊢ ∃ b, HasD (pull κ 1 fun w => U 1 0 w - w.2 * dd κ w.2 / κ * U 0 1 w) (pull κ 2 (fun w => U 2 0 w - U 1 0 w + w.2 * dd κ w.2 / κ * (2 * dd κ w.2 / κ * U 0 1 w + w.2 * dd κ w.2 / κ * U 0 2 w - 2 * U 1 1 w)) z) b z
      have := d 1 0 two_pos hz; have := d 0 1 one_lt_two hz; have := Vv_der hk hz; have := hz.1.1.1
      --> this✝² : HasD (fun z => U 1 0 (z.1, Vv κ z)) (U (1 + 1) 0 (z.1, Vv κ z) / (z.1, Vv κ z).1 * 1 + U 1 (0 + 1) (z.1, Vv κ z) * (-(Vv κ z * dd κ (Vv κ z) / κ) / z.1)) (U (1 + 1) 0 (z.1, Vv κ z) / (z.1, Vv κ z).1 * 0 + U 1 (0 + 1) (z.1, Vv κ z) * (dd κ (Vv κ z) ^ 2 / κ / z.1)) z
      --> this✝¹ : HasD (fun z => U 0 1 (z.1, Vv κ z)) (U (0 + 1) 1 (z.1, Vv κ z) / (z.1, Vv κ z).1 * 1 + U 0 (1 + 1) (z.1, Vv κ z) * (-(Vv κ z * dd κ (Vv κ z) / κ) / z.1)) (U (0 + 1) 1 (z.1, Vv κ z) / (z.1, Vv κ z).1 * 0 + U 0 (1 + 1) (z.1, Vv κ z) * (dd κ (Vv κ z) ^ 2 / κ / z.1)) z
      --> this✝ : HasD (Vv κ) (-(Vv κ z * dd κ (Vv κ z) / κ) / z.1) (dd κ (Vv κ z) ^ 2 / κ / z.1) z
      --> this : 0 < z.1
      unfold pull dd; dsimp only; constructor; apply HasD.congr (hb := rfl)
      --> ⊢ HasD (fun z => (U 1 0 (z.1, Vv κ z) - Vv κ z * (κ - (κ - 1) * Vv κ z) / κ * U 0 1 (z.1, Vv κ z)) / z.1 ^ 1) ?m.426 ?w z
      · hd
      · norm_num [dd]; field_simp; ring
    dyy := fun z hz => by
      --> ⊢ ∃ b, HasD (pull κ 1 fun w => dd κ w.2 ^ 2 / κ * U 0 1 w) b (pull κ 2 (fun w => dd κ w.2 ^ 3 / κ ^ 2 * (2 * (1 - κ) * U 0 1 w + dd κ w.2 * U 0 2 w)) z) z
      have := d 0 1 one_lt_two hz; have := Vv_der hk hz; have := hz.1.1.1
      --> this✝¹ : HasD (fun z => U 0 1 (z.1, Vv κ z)) (U (0 + 1) 1 (z.1, Vv κ z) / (z.1, Vv κ z).1 * 1 + U 0 (1 + 1) (z.1, Vv κ z) * (-(Vv κ z * dd κ (Vv κ z) / κ) / z.1)) (U (0 + 1) 1 (z.1, Vv κ z) / (z.1, Vv κ z).1 * 0 + U 0 (1 + 1) (z.1, Vv κ z) * (dd κ (Vv κ z) ^ 2 / κ / z.1)) z
      --> this✝ : HasD (Vv κ) (-(Vv κ z * dd κ (Vv κ z) / κ) / z.1) (dd κ (Vv κ z) ^ 2 / κ / z.1) z
      --> this : 0 < z.1
      unfold pull dd; dsimp only; constructor; apply HasD.congr (ha := rfl)
      --> ⊢ HasD (fun z => (κ - (κ - 1) * Vv κ z) ^ 2 / κ * U 0 1 (z.1, Vv κ z) / z.1 ^ 1) ?w ?m.553 z
      · hd
      · norm_num [dd]; field_simp; /-> ⊢ (κ - (κ - 1) * Vv κ z) ^ 3 * ((κ - (κ - 1) * Vv κ z) * U 0 2 (z.1, Vv κ z) + -((κ - 1) * U 0 1 (z.1, Vv κ z) * 2)) = (κ - (κ - 1) * Vv κ z) ^ 3 * (U 0 1 (z.1, Vv κ z) * 2 * (1 - κ) + (κ - (κ - 1) * Vv κ z) * U 0 2 (z.1, Vv κ z)) -/ ring
    meas := by
      --> ⊢ Measurable (pull κ 1 fun w => U 1 0 w - w.2 * dd κ w.2 / κ * U 0 1 w) ∧ Measurable (pull κ 1 fun w => dd κ w.2 ^ 2 / κ * U 0 1 w) ∧ Measurable (pull κ 2 fun w => U 2 0 w - U 1 0 w + w.2 * dd κ w.2 / κ * (2 * dd κ w.2 / κ * U 0 1 w + w.2 * dd κ w.2 / κ * U 0 2 w - 2 * U 1 1 w)) ∧ Measurable (pull κ 2 fun w => dd κ w.2 ^ 3 / κ ^ 2 * (2 * (1 - κ) * U 0 1 w + dd κ w.2 * U 0 2 w))
      have := Box_snd
      --> this : Bd Box fun w => w.2
      refine ⟨?_, ?_, ?_, ?_⟩ <;> refine (pull_bd hk _ ?_).1 <;> unfold dd <;> bd <;> apply J.bdd
    bdd := by
      have := Box_snd
      --> this : Bd Box fun w => w.2  ⊢ (long)
      refine ⟨by simpa using (pull_bd hk 0 (J.bdd 0 0)).2, ?_, ?_, ?_, ?_⟩ <;>
        refine (pull_bd hk _ ?_).2 <;> unfold dd <;> bd <;> apply J.bdd }

def nn (α β κ v : ℝ) : ℝ := α * dd κ v + β * v

/-- The derivatives of `dd * nn * U`. -/
def weigh (α β κ : ℝ) (U : ℕ → ℕ → Pl → ℝ) (a r : ℕ) (w : Pl) : ℝ :=
  dd κ w.2 * nn α β κ w.2 * U a r w +
    r * ((1 - κ) * nn α β κ w.2 + dd κ w.2 * (α * (1 - κ) + β)) * U a (r - 1) w +
    r * (r - 1) * (1 - κ) * (α * (1 - κ) + β) * U a 0 w

lemma Jet.weigh {U : ℕ → ℕ → Pl → ℝ} (J : Jet U) (α β κ : ℝ) : Jet (weigh α β κ U) := by
  refine ⟨fun a r => ?_, fun a r w h h1 h2 => ?_⟩
  --> a r : ℕ  ⊢ Bd Box (Quad.weigh α β κ U a r)
  · have := Box_snd; unfold Quad.weigh nn dd; /-> this : Bd Box fun w => w.2  ⊢ Bd Box fun w => (κ - (κ - 1) * w.2) * (α * (κ - (κ - 1) * w.2) + β * w.2) * U a r w + ↑r * ((1 - κ) * (α * (κ - (κ - 1) * w.2) + β * w.2) + (κ - (κ - 1) * w.2) * (α * (1 - κ) + β)) * U a (r - 1) w + ↑r * (↑r - 1) * (1 - κ) * (α * (1 - κ) + β) * U a 0 w -/ bd <;> apply J.bdd
  --> a r : ℕ;  w : Pl;  h : r < 2;  h1 : 0 < w.1;  h2 : 0 < w.2
  --> ⊢ HasD (Quad.weigh α β κ U a r) (Quad.weigh α β κ U (a + 1) r w / w.1) (Quad.weigh α β κ U a (r + 1) w) w
  have := J.der a r w h h1 h2; have := J.der a (r - 1) w (by omega) h1 h2; have := J.der a 0 w two_pos h1 h2
  --> this✝¹ : HasD (U a r) (U (a + 1) r w / w.1) (U a (r + 1) w) w
  --> this✝ : HasD (U a (r - 1)) (U (a + 1) (r - 1) w / w.1) (U a (r - 1 + 1) w) w
  --> this : HasD (U a 0) (U (a + 1) 0 w / w.1) (U a (0 + 1) w) w
  unfold Quad.weigh nn dd; apply HasD.congr
  --> ⊢ HasD (fun w => (κ - (κ - 1) * w.2) * (α * (κ - (κ - 1) * w.2) + β * w.2) * U a r w + ↑r * ((1 - κ) * (α * (κ - (κ - 1) * w.2) + β * w.2) + (κ - (κ - 1) * w.2) * (α * (1 - κ) + β)) * U a (r - 1) w + ↑r * (↑r - 1) * (1 - κ) * (α * (1 - κ) + β) * U a 0 w) ?refine_2.a ?refine_2.b w
  · hd
  all_goals interval_cases r <;> (norm_num; ring)
end

end
end Quad

/-! ## The numerical facts -/
namespace Quad
open Finset Numerics
noncomputable section

def op (α β κ : ℝ) (p : ℕ) (f : ℕ → ℝ) (v : ℝ) : ℝ :=
  ∑ r ∈ range 3, ∑ m ∈ range (r + 5), coef α β κ p r m * (v ^ m * f r)

/-- The residual in Duffy's coordinates, where `O a p` is the `p`-th angular operator on `(x d/dx)^a`. -/
def horner (α β γ x : ℝ) (O : ℕ → ℕ → ℝ) : ℝ :=
  x * (x * (x * (γ * O 0 7) + (O 0 4 + γ * O 0 6 + α * (O 2 0 - 2 * O 1 1 + 2 * O 1 0))) +
    (O 0 3 + γ * O 0 5 - (α - β) * (O 2 0 - 2 * O 1 1 + O 1 0))) + (O 0 2 - β * (O 2 0 - 2 * O 1 1))

section
variable {α β κ : ℝ} {U : ℕ → ℕ → Pl → ℝ} {z : Pl}
lemma nn_ge (ha : 0 < α) (hb : 0 < β) (hk : 1 ≤ κ) (hz : z ∈ Sq) : α ≤ nn α β κ z.2 := by
  have := dd_ge hk hz.2.2.le; have := hz.2.1; unfold nn; /-> this✝ : 1 ≤ dd κ z.2;  this : 0 < z.2  ⊢ α ≤ α * dd κ z.2 + β * z.2 -/ nlinarith

lemma piece_duffy (J : Jet U) (ha : 0 < α) (hb : 0 < β) (hk : 1 ≤ κ) (γ : ℝ) (hz : z ∈ Sq) :
    ((J.weigh α β κ).piece hk).u (duffy κ z) = dd κ z.2 * nn α β κ z.2 * U 0 0 z ∧
    Sm α β (duffy κ z) = z.1 * nn α β κ z.2 / dd κ z.2 ∧
    ((J.weigh α β κ).piece hk).res α β γ (duffy κ z) = dd κ z.2 / (z.1 * κ ^ 2 * nn α β κ z.2) *
      horner α β γ z.1 fun a p => op α β κ p (fun r => U a r z) z.2 := by
  have := dd_ge hk hz.2.2.le; have := ha.trans_le (nn_ge ha hb hk hz); have := hz.1.1
  --> this✝¹ : 1 ≤ dd κ z.2;  this✝ : 0 < nn α β κ z.2;  this : 0 < z.1
  have S : Sm α β (duffy κ z) = z.1 * nn α β κ z.2 / dd κ z.2 := by simp only [Sm, duffy, nn]; /-> ⊢ α * z.1 + β * (z.1 * z.2 / dd κ z.2) = z.1 * (α * dd κ z.2 + β * z.2) / dd κ z.2 -/ field_simp
  simp only [Piece.res, wq, S, Jet.piece, pull, Vv_duffy hk hz, true_and]
  refine ⟨by simp [duffy, weigh], ?_⟩
  simp [duffy, weigh, horner, op, sum_range_succ, coef, coef00, coef10, coef11, coef20, coef21, coef22,
    coef30, coef31, coef40, coef41, coef42, coef50, coef60, coef70, px, px']
  field_simp
  unfold nn dd; ring

lemma piece_diagonal (J : Jet U) (hk : 1 ≤ κ) {x : ℝ} (hx : 0 < x) :
    ((J.weigh α β κ).piece hk).u (x, x) = (α + β) * U 0 0 (x, 1) ∧
    ((J.weigh α β κ).piece hk).ux (x, x) = (α + β) * U 1 0 (x, 1) / x - ((J.weigh α β κ).piece hk).uy (x, x) ∧
    ((J.weigh α β κ).piece hk).uy (x, x) =
      ((α + β) * U 0 1 (x, 1) + ((1 - κ) * (2 * α + β) + β) * U 0 0 (x, 1)) / κ / x := by
  have := sub_nonneg.2 hk
  --> this : 0 ≤ κ - 1
  have : Vv κ (x, x) = 1 := by simp only [Vv]; rw [div_eq_iff (by positivity)]; /-> ⊢ κ * x = 1 * (x + (κ - 1) * x) -/ ring
  simp only [Jet.piece, pull, this, weigh, nn, dd]
  refine ⟨?_, ?_, ?_⟩ <;> (push_cast; field_simp; ring)
end

lemma opT_sum (l : ℕ → ℕ) (N m : ℕ) (k : ℕ → ℝ) (c : ℕ → ℕ → ℝ) (a : ℕ) :
    opT l N (fun a => ∑ e ∈ range m, k e * c e a) a = ∑ e ∈ range m, k e * opT l N (c e) a := by
  simp only [opT, mul_add, mul_sum, sum_add_distrib, mul_left_comm (k _)]
  --> ⊢ ∑ i ∈ range m, ↑(l a) * (k i * c i a) + ∑ x ∈ range (N - (a + 1)), ∑ i ∈ range m, wt l (a + 1 + x) * (k i * c i (a + 1 + x)) = ∑ x ∈ range m, ↑(l a) * (k x * c x a) + ∑ x ∈ range m, ∑ x_1 ∈ range (N - (a + 1)), wt l (a + 1 + x_1) * (k x * c x (a + 1 + x_1))
  rw [sum_comm]
lemma opT_sub (l : ℕ → ℕ) (N : ℕ) (c d : ℕ → ℝ) (a : ℕ) :
    opT l N (fun a => c a - 2 * d a) a = opT l N c a - 2 * opT l N d a := by
  simp only [opT, mul_sub, sum_sub_distrib, mul_left_comm _ (2:ℝ), ← mul_sum]; /-> ⊢ ↑(l a) * c a - 2 * (↑(l a) * d a) + (∑ x ∈ range (N - (a + 1)), wt l (a + 1 + x) * c (a + 1 + x) - 2 * ∑ i ∈ range (N - (a + 1)), wt l (a + 1 + i) * d (a + 1 + i)) = ↑(l a) * c a + ∑ k ∈ range (N - (a + 1)), wt l (a + 1 + k) * c (a + 1 + k) - 2 * (↑(l a) * d a + ∑ k ∈ range (N - (a + 1)), wt l (a + 1 + k) * d (a + 1 + k)) -/ ring

/-- `opT`, with its sum taken in blocks. -/
def blockT (c : ℕ → ℝ) (a : ℕ) : ℝ := lam a * c a + (∑ k ∈ range (15 - a % 16), w (a + 1 + k) * c (a + 1 + k) +
  ∑ b ∈ range (blocks - (a / 16 + 1)), ∑ k ∈ range 16, w (16 * (a / 16 + 1 + b) + k) * c (16 * (a / 16 + 1 + b) + k))

lemma n_eq : n = 16 * blocks := rfl
attribute [local irreducible] Numerics.n Numerics.K Numerics.blocks Numerics.cols Numerics.last Numerics.Tails
  Numerics.lower Numerics.upper Numerics.decoded Numerics.value Numerics.skew Numerics.scale

lemma blockT_eq {c d : ℕ → ℝ} (h : ∀ a < n, c a = d a) (a : ℕ) (ha : a < n) : blockT c a = opT lam n d a := by
  have split (t : ℕ → ℝ) (s m : ℕ) : ∑ k ∈ range (s + 16 * m), t k =
      ∑ k ∈ range s, t k + ∑ b ∈ range m, ∑ k ∈ range 16, t (s + 16 * b + k) := by
    induction m with
    --> ⊢ ∑ k ∈ range (s + 16 * 0), t k = ∑ k ∈ range s, t k + ∑ b ∈ range 0, ∑ k ∈ range 16, t (s + 16 * b + k)
    | zero => simp
    --> ih : ∑ k ∈ range (s + 16 * m), t k = ∑ k ∈ range s, t k + ∑ b ∈ range m, ∑ k ∈ range 16, t (s + 16 * b + k)
    --> ⊢ ∑ k ∈ range (s + 16 * (m + 1)), t k = ∑ k ∈ range s, t k + ∑ b ∈ range (m + 1), ∑ k ∈ range 16, t (s + 16 * b + k)
    | succ m ih => rw [Nat.mul_succ, ← add_assoc, sum_range_add, ih, sum_range_succ _ m, add_assoc]
  have := n_eq
  --> this : n = 16 * blocks
  have e : opT lam n d a = opT lam n c a := by
    rw [opT, opT, h a ha]; congr 1
    --> ⊢ ∑ k ∈ range (n - (a + 1)), wt lam (a + 1 + k) * d (a + 1 + k) = ∑ k ∈ range (n - (a + 1)), wt lam (a + 1 + k) * c (a + 1 + k)
    exact sum_congr rfl fun k hk => by rw [h _ (by rw [mem_range] at hk; /-> k : ℕ;  hk : k < n - (a + 1)  ⊢ a + 1 + k < n -/ omega)]
  rw [e, opT, show n - (a + 1) = 15 - a % 16 + 16 * (blocks - (a / 16 + 1)) by omega, split]
  --> ⊢ blockT c a = ↑(lam a) * c a + (∑ k ∈ range (15 - a % 16), wt lam (a + 1 + k) * c (a + 1 + k) + ∑ b ∈ range (blocks - (a / 16 + 1)), ∑ k ∈ range 16, wt lam (a + 1 + (15 - a % 16 + 16 * b + k)) * c (a + 1 + (15 - a % 16 + 16 * b + k)))
  simp only [show ∀ b k, a + 1 + (15 - a % 16 + 16 * b + k) = 16 * (a / 16 + 1 + b) + k by omega]
  --> ⊢ blockT c a = ↑(lam a) * c a + (… + ∑ x ∈ range (blocks - (a / 16 + 1)), ∑ x_1 ∈ range 16, wt lam (16 * (a / 16 + 1 + x) + x_1) * c (16 * (a / 16 + 1 + x) + x_1))
  rfl

def Vk (h k p j a : ℕ) : ℝ := ∑ e ∈ range 13, A h p j e * (opT lam n)^[k] (Z h (j + e)) a
def resid (V : ℕ → ℕ → ℝ) (α β : ℝ) (D1 D2 : ℕ → ℝ) : ℕ → ℝ := fun a =>
  opX K Tails (n + K + K) (fun a => opX K Tails (n + K) (fun a => opX K Tails n (fun a => g * V 7 a) a +
    if a < n then V 4 a + g * V 6 a + α * (D2 a + 2 * D1 a) else 0) a +
    if a < n then V 3 a + g * V 5 a - (α - β) * (D2 a + D1 a) else 0) a +
    if a < n then V 2 a - β * D2 a else 0
def Rk (h j : ℕ) : ℕ → ℝ :=
  resid (fun p => Vk h 0 p j) (al h) (be h) (Vk h 1 0 j) fun a => Vk h 2 0 j a - 2 * Vk h 1 1 j a

lemma column_eq (h j : ℕ) : column h j =
    if ∑ a ∈ range (n + K + K + K), wt lam a * Rk h j a * Rk h j a ≤ tol h
    then ∑ a ∈ range n, wt lam a * Vk h 0 8 j a * Rk h j a else cap := by
  have s (k p a : ℕ) : opT lam n (Vk h k p j) a = Vk h (k + 1) p j a := by
    unfold Vk; /-> ⊢ opT lam n (fun a => ∑ e ∈ range 13, A h p j e * (opT lam n)^[k] (Z h (j + e)) a) a = ∑ e ∈ range 13, A h p j e * (opT lam n)^[k + 1] (Z h (j + e)) a -/ simp only [opT_sum, Function.iterate_succ_apply']
  have d1 (a) (ha : a < n) := (blockT_eq (c := Vk h 0 0 j) (fun _ _ => rfl) a ha).trans (s _ _ _)
  --> d1 : ∀ a < n, blockT (Vk h 0 0 j) a = Vk h (0 + 1) 0 j a
  have d2 := blockT_eq (c := fun a => blockT (Vk h 0 0 j) a - 2 * Vk h 0 1 j a)
    (d := fun a => Vk h 1 0 j a - 2 * Vk h 0 1 j a) fun a ha => by rw [d1 a ha]
  --> d2 : ∀ a < n, blockT (fun a => blockT (Vk h 0 0 j) a - 2 * Vk h 0 1 j a) a = opT lam n (fun a => Vk h 1 0 j a - 2 * Vk h 0 1 j a) a
  simp only [opT_sub, s] at d2
  --> d2 : ∀ a < n, … = Vk h (1 + 1) 0 j a - 2 * Vk h (0 + 1) 1 j a
  have e : Rk h j = resid (fun p => Vk h 0 p j) (al h) (be h) (blockT (Vk h 0 0 j))
      (blockT fun a => blockT (Vk h 0 0 j) a - 2 * Vk h 0 1 j a) := by
    unfold Rk resid; simp +contextual only [d1, d2]
  have t (x : ℝ) (k : ℕ) : trim x k = x := by simp [trim]
  rw [e]; simp only [column, t]; rfl

structure Checked : Prop where
  X : Band lam K Tails (n + 3 * K)
  V : Band lamV 1 TailsV (cols + 13)
  up : ∀ i < cols + 12, ∀ r < 3, ∀ m < r + 4, ∀ j < i + 1 + 1,
    B r (m + 1) i j = opX 1 TailsV (i + 1) (B r m i) j
  der : ∀ i < cols + 12, ∀ r < 2, ∀ j < i + 1, B (r + 1) 1 i j = opT lamV (i + 1) (B r 0 i) j
  one : ∀ i < cols + 12, ∀ r < 2,
    ∑ j ∈ range (i + 1), wt lamV j * B r 0 i j = if i = 4 + r then scale (4 + r) else 0
  scale : 0 < scale 5
  size : ∀ h < last + 1, 5 < used h ∧ used h ≤ cols
  small : ∀ h < last + 1, ∀ j < used h, columns h j < cap

lemma al_pos (h : ℕ) : 0 < al h := by unfold al; /-> ⊢ 0 < if h = 0 then 1 else 1 -/ split_ifs <;> norm_num
lemma be_pos (h : ℕ) : 0 < be h := by unfold be; split_ifs <;> norm_num

section
variable (M : Muntz lam) (P : Muntz lamV) {h : ℕ}
def UU (h a r : ℕ) (z : Pl) : ℝ :=
  ∑ i ∈ range (used h), M.ev n ((opT lam n)^[a] (Z h i)) z.1 * P.ev (i + 1) (B r 0 i) z.2

lemma B_pow (F : Checked) {i r m : ℕ} (hi : i < cols + 12) (hr : r < 3) (hm : m < r + 5) {v : ℝ} (hv : 0 < v) :
    P.ev (i + 1) (B r m i) v = v ^ m * P.ev (i + 1) (B r 0 i) v := by
  induction m with
  --> hm : 0 < r + 5  ⊢ P.ev (i + 1) (B r 0 i) v = v ^ 0 * P.ev (i + 1) (B r 0 i) v
  | zero => simp
  | succ m ih =>
    --> ih : m < r + 5 → P.ev (i + 1) (B r m i) v = v ^ m * P.ev (i + 1) (B r 0 i) v;  hm : m + 1 < r + 5
    --> ⊢ P.ev (i + 1) (B r (m + 1) i) v = v ^ (m + 1) * P.ev (i + 1) (B r 0 i) v
    rw [pow_succ', mul_assoc, ← ih (by omega), ← P.ev_opX F.V (by omega) _ hv,
      ← P.ev_congr (F.up i hi r hr m (by omega))]
    --> ⊢ P.ev (i + 1) (B r (m + 1) i) v = P.ev (i + 1 + 1) (B r (m + 1) i) v
    exact (sum_cut (Nat.le_succ _) fun j hj => by rw [B, if_neg (by omega)]; simp).symm

lemma UU_jet (F : Checked) (hh : h < last + 1) : Jet (UU M P h) := by
  refine ⟨fun a r => .sum (fun i => ((M.ev_bdd _ _).comp measurable_fst fun _ h => h.1).mul
    ((P.ev_bdd _ _).comp measurable_snd fun _ h => h.2)) _, fun a r z hr h1 h2 => ?_⟩
  --> a r : ℕ;  z : Pl;  hr : r < 2;  h1 : 0 < z.1;  h2 : 0 < z.2
  --> ⊢ HasD (UU M P h a r) (UU M P h (a + 1) r z / z.1) (UU M P h a (r + 1) z) z
  refine .of (HasFDerivAt.fun_sum fun i _ =>
    ((HasD.fst.comp1 (M.ev_der n _ h1)).mul (HasD.snd.comp1 (P.ev_der (i + 1) _ h2))).1) ?_ ?_
  · simp only [_root_.sum_apply, UU, sum_div, lin_apply, Function.iterate_succ_apply']
    exact sum_congr rfl fun _ _ => by ring
  · simp only [_root_.sum_apply, UU, lin_apply]
    refine sum_congr rfl fun i hi => ?_
    --> i : ℕ;  hi : i ∈ range (used h)  ⊢ (long)
    have hi : i < cols + 12 := by have := F.size h hh; rw [mem_range] at hi; /-> hi : i < used h;  this : 5 < used h ∧ used h ≤ cols -/ omega
    rw [← P.ev_congr (F.der i hi r hr), B_pow P F (m := 1) hi (by omega) (by omega) h2]; field_simp; /-> ⊢ 0 * (M.ev n ((opT lam n)^[a] (Z h i)) z.1 * P.ev (i + 1) (B (r + 1) 0 i) z.2 * 0 * z.1 + P.ev (i + 1) (B r 0 i) z.2 * M.ev n (opT lam n ((opT lam n)^[a] (Z h i))) z.1) + (M.ev n ((opT lam n)^[a] (Z h i)) z.1 * P.ev (i + 1) (B (r + 1) 0 i) z.2 * z.1 + 0 * P.ev (i + 1) (B r 0 i) z.2 * M.ev n (opT lam n ((opT lam n)^[a] (Z h i))) z.1) = M.ev n ((opT lam n)^[a] (Z h i)) z.1 * P.ev (i + 1) (B (r + 1) 0 i) z.2 * z.1 -/ ring

lemma UU_op (F : Checked) (hh : h < last + 1) (a p : ℕ) {z : Pl} (hv : 0 < z.2) :
    P.ev (used h) (fun j => M.ev n (Vk h a p j) z.1) z.2 =
      op (al h) (be h) (ka h) p (fun r => UU M P h a r z) z.2 := by
  obtain ⟨y, hy⟩ : ∃ y : ℕ → ℝ, ∀ i, M.ev n ((opT lam n)^[a] (Z h i)) z.1 = y i := ⟨_, fun _ => rfl⟩
  have zero (i) (hi : used h ≤ i) : y i = 0 := by
    rw [← hy, show Z h i = 0 from funext fun _ => if_pos hi, Function.iterate_fixed (by ext; /-> ⊢ opT lam n 0 x✝ = 0 x✝ -/ simp [opT])]
    --> ⊢ M.ev n 0 z.1 = 0
    simp [Muntz.ev]
  have band (r m j : ℕ) : ∑ i ∈ range (used h), y i * B r m i j = ∑ e ∈ range 13, y (j + e) * B r m (j + e) j := by
    rw [← sum_cut (n := used h + j + 13) (by omega) fun i hi => by rw [zero i hi, zero_mul],
      sum_window j 13 _ fun i hi => by rw [B, if_neg (by omega), mul_zero], min_eq_left (by omega)]
  have e (j : ℕ) : M.ev n (Vk h a p j) z.1 = ∑ r ∈ range 3, ∑ m ∈ range (r + 5),
      coef (al h) (be h) (ka h) p r m * ∑ i ∈ range (used h), y i * B r m i j := by
    unfold Vk; simp only [M.ev_sum, M.ev_mul, hy, band]
    --> ⊢ ∑ x ∈ range 13, A h p j x * y (j + x) = ∑ x ∈ range 3, ∑ x_1 ∈ range (x + 5), coef (al h) (be h) (ka h) p x x_1 * ∑ e ∈ range 13, y (j + e) * B x x_1 (j + e) j
    simp only [A, coefs, sum_mul, mul_sum]
    --> ⊢ ∑ x ∈ range 13, ∑ x_1 ∈ range 3, ∑ i ∈ range (x_1 + 5), coef (al h) (be h) (ka h) p x_1 i * B x_1 i (j + x) j * y (j + x) = ∑ x ∈ range 3, ∑ x_1 ∈ range (x + 5), ∑ i ∈ range 13, coef (al h) (be h) (ka h) p x x_1 * (y (j + i) * B x x_1 (j + i) j)
    rw [sum_comm]; refine sum_congr rfl fun _ _ => ?_
    --> x✝ : x✝¹ ∈ range 3
    --> ⊢ ∑ x ∈ range 13, ∑ i ∈ range (x✝¹ + 5), coef (al h) (be h) (ka h) p x✝¹ i * B x✝¹ i (j + x) j * y (j + x) = ∑ x ∈ range (x✝¹ + 5), ∑ i ∈ range 13, coef (al h) (be h) (ka h) p x✝¹ x * (y (j + i) * B x✝¹ x (j + i) j)
    rw [sum_comm]; /-> ⊢ ∑ y_1 ∈ range (x✝¹ + 5), ∑ x ∈ range 13, coef (al h) (be h) (ka h) p x✝¹ y_1 * B x✝¹ y_1 (j + x) j * y (j + x) = … -/ exact sum_congr rfl fun _ _ => sum_congr rfl fun _ _ => by ring
  simp only [e, P.ev_sum, P.ev_mul, op, UU, hy]
  --> ⊢ ∑ x ∈ range 3, ∑ x_1 ∈ range (x + 5), coef (al h) (be h) (ka h) p x x_1 * ∑ x_2 ∈ range (used h), y x_2 * P.ev (used h) (B x x_1 x_2) z.2 = ∑ x ∈ range 3, ∑ x_1 ∈ range (x + 5), coef (al h) (be h) (ka h) p x x_1 * (z.2 ^ x_1 * ∑ x_2 ∈ range (used h), y x_2 * P.ev (x_2 + 1) (B x 0 x_2) z.2)
  refine sum_congr rfl fun r hr => sum_congr rfl fun m hm => congrArg _ ?_
  --> r : ℕ;  hr : r ∈ range 3;  m : ℕ;  hm : m ∈ range (r + 5)
  --> ⊢ ∑ x ∈ range (used h), y x * P.ev (used h) (B r m x) z.2 = z.2 ^ m * ∑ x ∈ range (used h), y x * P.ev (x + 1) (B r 0 x) z.2
  rw [mul_sum]; refine sum_congr rfl fun i hi => ?_
  --> i : ℕ;  hi : i ∈ range (used h)
  --> ⊢ y i * P.ev (used h) (B r m i) z.2 = z.2 ^ m * (y i * P.ev (i + 1) (B r 0 i) z.2)
  rw [mem_range] at hr hm hi
  --> hr : r < 3;  hm : m < r + 5;  hi : i < used h
  rw [mul_left_comm, ← B_pow P F (by have := F.size h hh; omega) hr hm hv]
  --> ⊢ y i * P.ev (used h) (B r m i) z.2 = y i * P.ev (i + 1) (B r m i) z.2
  exact congrArg _ (sum_cut hi fun j hj => by rw [B, if_neg (by omega)]; /-> j : ℕ;  hj : i + 1 ≤ j  ⊢ wt lamV j * 0 * P.L j z.2 = 0 -/ simp)

lemma UU_one (F : Checked) (hh : h < last + 1) (a : ℕ) {r : ℕ} (hr : r < 2) (x : ℝ) :
    UU M P h a r (x, 1) = M.ev n ((opT lam n)^[a] (Z h (4 + r))) x * scale (4 + r) := by
  have := F.size h hh
  --> this : 5 < used h ∧ used h ≤ cols
  rw [UU, sum_congr rfl fun i hi => by rw [P.ev_one, F.one i (by rw [mem_range] at hi; omega) r hr]]
  --> ⊢ (∑ i ∈ range (used h), M.ev n ((opT lam n)^[a] (Z h i)) (x, 1).1 * if i = 4 + r then scale (4 + r) else 0) = …
  simp [show 4 + r < used h by omega]

lemma half (F : Checked) (hh : h < last + 1) (hk : 1 ≤ ka h) (P : Muntz lamV) : ∃ W : Piece,
    (∀ x, 0 < x → W.u (x, x) = (al h + be h) * scale 4 * M.ev n value x ∧
      W.ux (x, x) = (al h + be h) * scale 4 * M.ev n (opT lam n value) x / x - W.uy (x, x) ∧
      W.uy (x, x) = (al h + be h) * scale 4 *
        (M.ev n (opT lam n value) x / 2 + (last - 2 * h) * M.ev n skew x) / x) ∧
    ∫ z in Low, W.u z * W.res (al h) (be h) g z = energy h ∧
    ∫ z in Low, z.1 * W.res (al h) (be h) g z ^ 2 ≤ defect h ∧
    (0 < n → ka h * al h ^ 3 * opX K Tails n (Vk h 0 8 0) 0 ^ 2 ≤ ∫ z in Low, Sm (al h) (be h) z * W.u z ^ 2) := by
  have J := UU_jet M P F hh
  --> J : Jet (UU M P h)
  have ha := al_pos h; have hb := be_pos h; have size := F.size h hh
  --> ha : 0 < al h;  hb : 0 < be h;  size : 5 < used h ∧ used h ≤ cols
  have eU {z : Pl} (hz : z ∈ Sq) : P.ev (used h) (fun j => M.ev n (Vk h 0 8 j) z.1) z.2 = UU M P h 0 0 z := by
    rw [UU_op M P F hh _ _ hz.2.1]; /-> ⊢ op (al h) (be h) (ka h) 8 (fun r => UU M P h 0 r z) z.2 = UU M P h 0 0 z -/ simp [op, coef, coef80]
  have eR {z : Pl} (hz : z ∈ Sq) : P.ev (used h) (fun j => M.ev (n + K + K + K) (Rk h j) z.1) z.2 =
      horner (al h) (be h) g z.1 fun a p => op (al h) (be h) (ka h) p (fun r => UU M P h a r z) z.2 := by
    unfold Rk resid
    simp (disch := omega) only [M.ev_add, M.ev_pad, M.ev_sub, M.ev_mul, fun m hm c => M.ev_opX F.X (n := m) hm c hz.1.1]
    simp only [P.ev_add, P.ev_sub, P.ev_mul, UU_op M P F hh _ _ hz.2.1, horner]
  have col (j) (hj : j ∈ range (used h)) : ∑ a ∈ range (n + K + K + K), wt lam a * Rk h j a * Rk h j a ≤ tol h ∧
      columns h j = ∑ a ∈ range n, wt lam a * Vk h 0 8 j a * Rk h j a := by
    rw [mem_range] at hj
    --> hj : j < used h
    have := F.small h hh j hj
    --> this : columns h j < cap
    rw [columns, if_pos hj, column_eq] at this ⊢
    --> this : (if ∑ a ∈ range (n + K + K + K), wt lam a * Rk h j a * Rk h j a ≤ tol h then ∑ a ∈ range n, wt lam a * Vk h 0 8 j a * Rk h j a else cap) < cap
    --> ⊢ … ∧ (if ∑ a ∈ range (n + K + K + K), wt lam a * Rk h j a * Rk h j a ≤ tol h then … else cap) = ∑ a ∈ range n, wt lam a * Vk h 0 8 j a * Rk h j a
    split_ifs at this ⊢ with c
    --> c : ∑ a ∈ range (n + K + K + K), wt lam a * Rk h j a * Rk h j a ≤ tol h
    --> this : ∑ a ∈ range n, wt lam a * Vk h 0 8 j a * Rk h j a < cap
    --> ⊢ ∑ a ∈ range (n + K + K + K), wt lam a * Rk h j a * Rk h j a ≤ tol h ∧ ∑ a ∈ range n, wt lam a * Vk h 0 8 j a * Rk h j a = ∑ a ∈ range n, wt lam a * Vk h 0 8 j a * Rk h j a
    exacts [⟨c, rfl⟩, this.false.elim]
  have D {z : Pl} (hz : z ∈ Sq) := piece_duffy J ha hb hk g hz
  --> D : ∀ {z : Pl}, z ∈ Sq → (⋯.piece hk).u (duffy (ka h) z) = dd (ka h) z.2 * nn (al h) (be h) (ka h) z.2 * UU M P h 0 0 z ∧ Sm (al h) (be h) (duffy (ka h) z) = z.1 * nn (al h) (be h) (ka h) z.2 / dd (ka h) z.2 ∧ (⋯.piece hk).res (al h) (be h) g (duffy (ka h) z) = dd (ka h) z.2 / (z.1 * ka h ^ 2 * nn (al h) (be h) (ka h) z.2) * horner (al h) (be h) g z.1 fun a p => op (al h) (be h) (ka h) p (fun r => UU M P h a r z) z.2
  refine ⟨(J.weigh (al h) (be h) (ka h)).piece hk, fun x hx => ?_, ?_, ?_, fun hn => ?_⟩
  --> x : ℝ;  hx : 0 < x
  --> ⊢ (⋯.piece hk).u (x, x) = … ∧ (⋯.piece hk).ux (x, x) = … - (⋯.piece hk).uy (x, x) ∧ (⋯.piece hk).uy (x, x) = …
  · have z4 : Z h 4 = value := funext fun a => by rw [Z, if_neg (by omega), if_pos rfl]
    have z5 : M.ev n (Z h 5) x = M.ev n (fun a => scale 4 / scale 5 * (ka h / 2 * opT lam n value a +
        ka h * (last - 2 * h) * skew a - ((1 - ka h) * (2 * al h + be h) + be h) / (al h + be h) * value a)) x :=
      M.ev_congr fun a ha => by
        --> a : ℕ;  ha : a < n
        --> ⊢ Z h 5 a = scale 4 / scale 5 * (ka h / 2 * opT lam n value a + ka h * (↑last - 2 * ↑h) * skew a - ((1 - ka h) * (2 * al h + be h) + be h) / (al h + be h) * value a)
        rw [Z, if_neg (by omega), if_neg (by omega), if_pos rfl, Numerics.slope,
          show thetaValue a = _ from blockT_eq (c := value) (fun _ _ => rfl) a ha]; /-> ⊢ scale 4 * (ka h * (opT lam n value a / 2 + (↑last - 2 * ↑h) * skew a) - …) / scale 5 = scale 4 / scale 5 * (ka h / 2 * opT lam n value a + ka h * (↑last - 2 * ↑h) * skew a - ((1 - ka h) * (2 * al h + be h) + be h) / (al h + be h) * value a) -/ ring
    simp only [M.ev_mul, M.ev_add, M.ev_sub] at z5
    --> z5 : M.ev n (Z h 5) x = scale 4 / scale 5 * (ka h / 2 * M.ev n (opT lam n value) x + ka h * (↑last - 2 * ↑h) * M.ev n skew x - … * M.ev n value x)
    obtain ⟨e0, e1, e2⟩ := piece_diagonal (α := al h) (β := be h) J hk hx
    --> e0 : (⋯.piece hk).u (x, x) = (al h + be h) * UU M P h 0 0 (x, 1)
    --> e1 : (⋯.piece hk).ux (x, x) = (al h + be h) * UU M P h 1 0 (x, 1) / x - (⋯.piece hk).uy (x, x)
    --> e2 : (⋯.piece hk).uy (x, x) = ((al h + be h) * UU M P h 0 1 (x, 1) + ((1 - ka h) * (2 * al h + be h) + be h) * UU M P h 0 0 (x, 1)) / ka h / x
    simp only [UU_one M P F hh _ two_pos, UU_one M P F hh _ one_lt_two, add_zero, z4,
      Function.iterate_zero_apply, Function.iterate_one, Nat.reduceAdd, z5] at e0 e1 e2
    --> e0 : (⋯.piece hk).u (x, x) = (al h + be h) * (M.ev n value x * scale 4)
    --> e1 : (⋯.piece hk).ux (x, x) = (al h + be h) * (M.ev n (opT lam n value) x * scale 4) / x - (⋯.piece hk).uy (x, x)
    --> e2 : (⋯.piece hk).uy (x, x) = ((al h + be h) * (scale 4 / scale 5 * (ka h / 2 * M.ev n (opT lam n value) x + ka h * (↑last - 2 * ↑h) * M.ev n skew x - … / (al h + be h) * M.ev n value x) * scale 5) + ((1 - ka h) * (2 * al h + be h) + be h) * (M.ev n value x * scale 4)) / ka h / x
    have := F.scale
    --> this : 0 < scale 5
    exact ⟨e0.trans (by ring), e1.trans (by ring), e2.trans (by field_simp; /-> ⊢ scale 4 * ((al h + be h) * ka h * (M.ev n (opT lam n value) x + 2 * (↑last - 2 * ↑h) * M.ev n skew x) - 2 * ((1 - ka h) * (al h * 2 + be h) + be h) * M.ev n value x + 2 * ((1 - ka h) * (al h * 2 + be h) + be h) * M.ev n value x) = (al h + be h) * scale 4 * ka h * (M.ev n (opT lam n value) x + 2 * (↑last - 2 * ↑h) * M.ev n skew x) -/ ring)⟩
  --> ⊢ ∫ (z : Pl) in Low, (⋯.piece hk).u z * (⋯.piece hk).res (al h) (be h) g z = energy h
  · rw [integral_duffy hk]
    --> ⊢ ∫ (w : Pl) in Sq, w.1 * ka h / dd (ka h) w.2 ^ 2 * ((⋯.piece hk).u (duffy (ka h) w) * (⋯.piece hk).res (al h) (be h) g (duffy (ka h) w)) = energy h
    refine (((M.parseval P (n := n) (n' := n + K + K + K) (by omega) (used h) (Vk h 0 8) (Rk h)).smul
      (ka h)⁻¹).congr (fun z hz => ?_) ?_).2
    --> z : Pl;  hz : z ∈ Sq
    --> ⊢ (ka h)⁻¹ * (P.ev (used h) (fun j => M.ev n (Vk h 0 8 j) z.1) z.2 * P.ev (used h) (fun j => M.ev (n + K + K + K) (Rk h j) z.1) z.2) = z.1 * ka h / dd (ka h) z.2 ^ 2 * ((⋯.piece hk).u (duffy (ka h) z) * (⋯.piece hk).res (al h) (be h) g (duffy (ka h) z))
    · have := dd_ge hk hz.2.2.le; have := ha.trans_le (nn_ge ha hb hk hz); have := hz.1.1
      --> this✝¹ : 1 ≤ dd (ka h) z.2;  this✝ : 0 < nn (al h) (be h) (ka h) z.2;  this : 0 < z.1
      rw [eU hz, eR hz, (D hz).1, (D hz).2.2]; /-> ⊢ (ka h)⁻¹ * (UU M P h 0 0 z * horner (al h) (be h) g z.1 fun a p => op (al h) (be h) (ka h) p (fun r => UU M P h a r z) z.2) = z.1 * ka h / dd (ka h) z.2 ^ 2 * (dd (ka h) z.2 * nn (al h) (be h) (ka h) z.2 * UU M P h 0 0 z * (dd (ka h) z.2 / (z.1 * ka h ^ 2 * nn (al h) (be h) (ka h) z.2) * horner (al h) (be h) g z.1 fun a p => op (al h) (be h) (ka h) p (fun r => UU M P h a r z) z.2)) -/ field_simp
    --> ⊢ (ka h)⁻¹ * ∑ j ∈ range (used h), wt lamV j * ∑ a ∈ range n, wt lam a * Vk h 0 8 j a * Rk h j a = energy h
    · rw [energy, div_eq_inv_mul]
      --> ⊢ … = (ka h)⁻¹ * ∑ j ∈ range (used h), wV j * columns h j
      exact congrArg _ (sum_congr rfl fun j hj => by rw [(col j hj).2]; /-> j : ℕ;  hj : j ∈ range (used h)  ⊢ … = wV j * ∑ a ∈ range n, wt lam a * Vk h 0 8 j a * Rk h j a -/ rfl)
  --> ⊢ ∫ (z : Pl) in Low, z.1 * (⋯.piece hk).res (al h) (be h) g z ^ 2 ≤ defect h
  · rw [integral_duffy hk]
    --> ⊢ ∫ (w : Pl) in Sq, w.1 * ka h / dd (ka h) w.2 ^ 2 * ((duffy (ka h) w).1 * (⋯.piece hk).res (al h) (be h) g (duffy (ka h) w) ^ 2) ≤ defect h
    have I := (M.parseval P (le_refl (n + K + K + K)) (used h) (Rk h) (Rk h)).smul (ka h ^ 3 * al h ^ 2)⁻¹
    --> I : HasInt (fun z => (ka h ^ 3 * al h ^ 2)⁻¹ * (P.ev (used h) (fun j => M.ev (n + K + K + K) (Rk h j) z.1) z.2 * P.ev (used h) (fun j => M.ev (n + K + K + K) (Rk h j) z.1) z.2)) ((ka h ^ 3 * al h ^ 2)⁻¹ * ∑ j ∈ range (used h), wt lamV j * ∑ a ∈ range (n + K + K + K), wt lam a * Rk h j a * Rk h j a)
    refine (integral_mono_of_nonneg (ae_restrict_of_forall_mem Sq_meas fun z hz => ?_) I.1
      (ae_restrict_of_forall_mem Sq_meas fun z hz => ?_)).trans (I.2.trans_le ?_)
    --> z : Pl;  hz : z ∈ Sq
    --> ⊢ 0 z ≤ z.1 * ka h / dd (ka h) z.2 ^ 2 * ((duffy (ka h) z).1 * (⋯.piece hk).res (al h) (be h) g (duffy (ka h) z) ^ 2)
    · have := hz.1.1; simp only [Pi.zero_apply, duffy]; /-> this : 0 < z.1  ⊢ 0 ≤ z.1 * ka h / dd (ka h) z.2 ^ 2 * (z.1 * (⋯.piece hk).res (al h) (be h) g (z.1, z.1 * z.2 / dd (ka h) z.2) ^ 2) -/ positivity
    --> z : Pl;  hz : z ∈ Sq
    --> ⊢ z.1 * ka h / dd (ka h) z.2 ^ 2 * ((duffy (ka h) z).1 * (⋯.piece hk).res (al h) (be h) g (duffy (ka h) z) ^ 2) ≤ (fun z => (ka h ^ 3 * al h ^ 2)⁻¹ * (P.ev (used h) (fun j => M.ev (n + K + K + K) (Rk h j) z.1) z.2 * P.ev (used h) (fun j => M.ev (n + K + K + K) (Rk h j) z.1) z.2)) z
    · have := dd_ge hk hz.2.2.le; have le := nn_ge ha hb hk hz; have := ha.trans_le le; have := hz.1.1
      --> this✝¹ : 1 ≤ dd (ka h) z.2;  le : al h ≤ nn (al h) (be h) (ka h) z.2
      --> this✝ : 0 < nn (al h) (be h) (ka h) z.2;  this : 0 < z.1
      simp only [eR hz, (D hz).2.2, ← sq]
      --> ⊢ z.1 * ka h / dd (ka h) z.2 ^ 2 * ((duffy (ka h) z).1 * (dd (ka h) z.2 / (z.1 * ka h ^ 2 * nn (al h) (be h) (ka h) z.2) * horner (al h) (be h) g z.1 fun a p => op (al h) (be h) (ka h) p (fun r => UU M P h a r z) z.2) ^ 2) ≤ (ka h ^ 3 * al h ^ 2)⁻¹ * (horner (al h) (be h) g z.1 fun a p => op (al h) (be h) (ka h) p (fun r => UU M P h a r z) z.2) ^ 2
      generalize horner _ _ _ _ _ = r
      --> r : ℝ
      --> ⊢ z.1 * ka h / dd (ka h) z.2 ^ 2 * ((duffy (ka h) z).1 * (… * r) ^ 2) ≤ (ka h ^ 3 * al h ^ 2)⁻¹ * r ^ 2
      calc _ = (ka h ^ 3 * nn (al h) (be h) (ka h) z.2 ^ 2)⁻¹ * r ^ 2 := by simp only [duffy]; /-> ⊢ z.1 * ka h / dd (ka h) z.2 ^ 2 * (z.1 * …) = … -/ field_simp
        _ ≤ _ := by gcongr
    --> ⊢ (ka h ^ 3 * al h ^ 2)⁻¹ * ∑ j ∈ range (used h), wt lamV j * ∑ a ∈ range (n + K + K + K), wt lam a * Rk h j a * Rk h j a ≤ defect h
    · rw [defect, div_eq_inv_mul]
      --> ⊢ … ≤ (ka h ^ 3 * al h ^ 2)⁻¹ * ∑ j ∈ range (used h), wV j * tol h
      exact mul_le_mul_of_nonneg_left (sum_le_sum fun j hj =>
        mul_le_mul_of_nonneg_left (col j hj).1 (wt_pos lamV j).le) (by positivity)
  --> hn : 0 < n  ⊢ … ≤ ∫ (z : Pl) in Low, Sm (al h) (be h) z * (⋯.piece hk).u z ^ 2
  · rw [integral_duffy hk]
    --> ⊢ … ≤ ∫ (w : Pl) in Sq, w.1 * ka h / dd (ka h) w.2 ^ 2 * (Sm (al h) (be h) (duffy (ka h) w) * (⋯.piece hk).u (duffy (ka h) w) ^ 2)
    have I := (M.parseval P (le_refl (n + K)) (used h) (fun j => opX K Tails n (Vk h 0 8 j))
      (fun j => opX K Tails n (Vk h 0 8 j))).smul (ka h * al h ^ 3)
    --> I : HasInt (fun z => ka h * al h ^ 3 * (P.ev (used h) (fun j => M.ev (n + K) (opX K Tails n (Vk h 0 8 j)) z.1) z.2 * P.ev (used h) (fun j => M.ev (n + K) (opX K Tails n (Vk h 0 8 j)) z.1) z.2)) (ka h * al h ^ 3 * ∑ j ∈ range (used h), wt lamV j * ∑ a ∈ range (n + K), wt lam a * opX K Tails n (Vk h 0 8 j) a * opX K Tails n (Vk h 0 8 j) a)
    have : Bd Sq (UU M P h 0 0) :=
      (J.bdd 0 0).comp measurable_id (Set.prod_mono Set.Ioo_subset_Ioc_self Set.Ioo_subset_Ioc_self)
    have b : Bd Sq fun z => ka h * nn (al h) (be h) (ka h) z.2 ^ 2 * (z.1 * UU M P h 0 0 z) ^ 2 *
        (al h + be h * z.2 * (dd (ka h) z.2)⁻¹) := by
      have : Bd Sq fun z => (dd (ka h) z.2)⁻¹ := ⟨by unfold dd; fun_prop, 1, fun z hz => by
        --> z : Pl;  hz : z ∈ Sq  ⊢ |(dd (ka h) z.2)⁻¹| ≤ 1
        have := dd_ge hk hz.2.2.le
        --> this : 1 ≤ dd (ka h) z.2
        rw [abs_of_pos (by positivity)]; /-> ⊢ (dd (ka h) z.2)⁻¹ ≤ 1 -/ exact inv_le_one_of_one_le₀ this⟩
      unfold nn; bd; unfold dd; /-> ⊢ Bd Sq fun z => ka h - (ka h - 1) * z.2 -/ bd
    refine le_trans (mul_le_mul_of_nonneg_left ?_ (by positivity))
      ((I.le b.hasInt fun z hz => ?_).trans_eq (setIntegral_congr_fun Sq_meas fun z hz => ?_))
    --> ⊢ opX K Tails n (Vk h 0 8 0) 0 ^ 2 ≤ ∑ j ∈ range (used h), wt lamV j * ∑ a ∈ range (n + K), wt lam a * opX K Tails n (Vk h 0 8 j) a * opX K Tails n (Vk h 0 8 j) a
    · have p (j a : ℕ) : 0 ≤ wt lam a * opX K Tails n (Vk h 0 8 j) a * opX K Tails n (Vk h 0 8 j) a := by
        rw [mul_assoc]; /-> ⊢ 0 ≤ wt lam a * (opX K Tails n (Vk h 0 8 j) a * opX K Tails n (Vk h 0 8 j) a) -/ exact mul_nonneg (wt_pos _ _).le (mul_self_nonneg _)
      refine le_trans ?_ (single_le_sum (fun j _ => mul_nonneg (wt_pos _ _).le (sum_nonneg fun a _ => p j a))
        (mem_range.2 (show 0 < used h by omega)))
      --> ⊢ opX K Tails n (Vk h 0 8 0) 0 ^ 2 ≤ wt lamV 0 * ∑ i ∈ range (n + K), wt lam i * opX K Tails n (Vk h 0 8 0) i * opX K Tails n (Vk h 0 8 0) i
      rw [show wt lamV 0 = 1 by simp [wt, lamV], one_mul]
      --> ⊢ opX K Tails n (Vk h 0 8 0) 0 ^ 2 ≤ …
      refine le_trans ?_ (single_le_sum (fun a _ => p 0 a) (mem_range.2 (show 0 < n + K by omega)))
      --> ⊢ opX K Tails n (Vk h 0 8 0) 0 ^ 2 ≤ wt lam 0 * opX K Tails n (Vk h 0 8 0) 0 * opX K Tails n (Vk h 0 8 0) 0
      simp [wt, lam, sq]
    --> z : Pl;  hz : z ∈ Sq
    --> ⊢ ka h * al h ^ 3 * (P.ev (used h) (fun j => M.ev (n + K) (opX K Tails n (Vk h 0 8 j)) z.1) z.2 * P.ev (used h) (fun j => M.ev (n + K) (opX K Tails n (Vk h 0 8 j)) z.1) z.2) ≤ ka h * nn (al h) (be h) (ka h) z.2 ^ 2 * (z.1 * UU M P h 0 0 z) ^ 2 * (al h + be h * z.2 * (dd (ka h) z.2)⁻¹)
    · have := dd_ge hk hz.2.2.le; have := nn_ge ha hb hk hz; have := hz.2.1
      --> this✝¹ : 1 ≤ dd (ka h) z.2;  this✝ : al h ≤ nn (al h) (be h) (ka h) z.2;  this : 0 < z.2
      simp only [M.ev_opX F.X (n := n) (by omega) _ hz.1.1, P.ev_mul, eU hz]
      --> ⊢ ka h * al h ^ 3 * (z.1 * UU M P h 0 0 z * (z.1 * UU M P h 0 0 z)) ≤ …
      calc _ = ka h * al h ^ 2 * (z.1 * UU M P h 0 0 z) ^ 2 * (al h + 0) := by ring
        _ ≤ _ := by gcongr; /-> ⊢ 0 ≤ be h * z.2 * (dd (ka h) z.2)⁻¹ -/ positivity
    --> z : Pl;  hz : z ∈ Sq
    --> ⊢ ka h * nn (al h) (be h) (ka h) z.2 ^ 2 * (z.1 * UU M P h 0 0 z) ^ 2 * (al h + be h * z.2 * (dd (ka h) z.2)⁻¹) = z.1 * ka h / dd (ka h) z.2 ^ 2 * (Sm (al h) (be h) (duffy (ka h) z) * (⋯.piece hk).u (duffy (ka h) z) ^ 2)
    · have := dd_ge hk hz.2.2.le
      --> this : 1 ≤ dd (ka h) z.2
      simp only [(D hz).1, (D hz).2.1, nn]; /-> ⊢ ka h * (al h * dd (ka h) z.2 + be h * z.2) ^ 2 * (z.1 * UU M P h 0 0 z) ^ 2 * … = z.1 * ka h / dd (ka h) z.2 ^ 2 * (z.1 * (al h * dd (ka h) z.2 + be h * z.2) / dd (ka h) z.2 * (dd (ka h) z.2 * (al h * dd (ka h) z.2 + be h * z.2) * UU M P h 0 0 z) ^ 2) -/ field_simp
end

theorem bounds (facts : Facts) (harm : arm = al 0 / be 0)
    (poly : ∀ x y, 0 ≤ x → x ≤ 1 → 0 ≤ y → y ≤ 1 → 0 ≤ gapPoly arm x y) {top : ℝ} (htop : upper < top) :
    Claim lower ∧ ¬Claim top := by
  obtain ⟨⟨ea, eb, k0, k1, hn⟩, x1, x2, v1, v2, f1, f2, f3, f4, f5, f6, below, above, ⟨l0, lu, g1, g2⟩, -⟩ := facts
  --> ea : al last = be 0;  eb : be last = al 0;  k0 : 1 ≤ ka 0;  k1 : 1 ≤ ka last;  hn : 0 < blocks
  --> x1 : ∀ a < n + 3 * K, 0 < C a 0
  --> x2 : ∀ a < n + 3 * K, ∀ i < a + K + 1, shifted a i (-↑(lam a) - 1) * C (a - 1) 0 = if a = 0 then 0 else shifted (a - 1) i ↑(lam (a - 1)) * C a 0
  --> v1 : ∀ a < cols + 13, 0 < CV a 0
  --> v2 : ∀ a < cols + 13, ∀ i < a + 1 + 1, shiftedV a i (-↑(lamV a) - 1) * CV (a - 1) 0 = if a = 0 then 0 else shiftedV (a - 1) i ↑(lamV (a - 1)) * CV a 0
  --> f1 : ∀ i < cols + 12, ∀ r < 3, ∀ m < r + 4, ∀ j < i + 1 + 1, B r (m + 1) i j = (∑ d ∈ range (min (2 * 1 + 1) (i + 1 - (j - 1))), XV j d * B r m i (j - 1 + d)) / CV j 0
  --> f2 : ∀ i < cols + 12, ∀ r < 2, ∀ j < i + 1, B (r + 1) 1 i j = ↑(lamV j) * B r 0 i j + ∑ k ∈ range (i + 1 - (j + 1)), wV (j + 1 + k) * B r 0 i (j + 1 + k)
  --> f3 : ∀ i < cols + 12, ∀ r < 2, ∑ j ∈ range (i + 1), wV j * B r 0 i j = if i = 4 + r then scale (4 + r) else 0
  --> f4 : 0 < scale 5;  f5 : ∀ h < last + 1, 5 < used h ∧ used h ≤ cols
  --> f6 : ∀ h < last + 1, ∀ j < used h, columns h j < cap
  --> below : 2000 * (defect 0 + defect last) / be 0 < energy 0 + energy last
  --> above : (energy 0 + energy last) * upper < (upper - lower) * (ka 0 * al 0 ^ 3 * ((∑ d ∈ range (min (2 * K + 1) (n - (0 - K))), X 0 d * mean (0 - K + d)) / C 0 0) ^ 2)
  --> l0 : 0 < lower;  lu : lower < upper;  g1 : (14 * (al 0 / be 0) + 17) / 10 ≤ 2 * (g / be 0)
  --> g2 : g / be 0 ≤ (14 * (al 0 / be 0) + 17) / 10
  have F : Checked := ⟨⟨x1, x2⟩, ⟨v1, v2⟩, f1, f2, f3, f4, f5, f6⟩
  obtain ⟨M⟩ := muntz_exists (lam := lam) (by simp [lam]) (by simp [lam])
  --> M : Muntz lam
  obtain ⟨P⟩ := muntz_exists (lam := lamV) rfl Nat.succ_pos
  --> P : Muntz lamV
  obtain ⟨W, dW, eW, rW, mW⟩ := half M F (Nat.succ_pos _) k0 P
  --> W : Piece
  --> dW : ∀ (x : ℝ), 0 < x → W.u (x, x) = (al 0 + be 0) * scale 4 * M.ev n value x ∧ W.ux (x, x) = (al 0 + be 0) * scale 4 * M.ev n (opT lam n value) x / x - W.uy (x, x) ∧ W.uy (x, x) = (al 0 + be 0) * scale 4 * (M.ev n (opT lam n value) x / 2 + (↑last - 2 * ↑0) * M.ev n skew x) / x
  --> eW : ∫ (z : Pl) in Low, W.u z * W.res (al 0) (be 0) g z = energy 0
  --> rW : ∫ (z : Pl) in Low, z.1 * W.res (al 0) (be 0) g z ^ 2 ≤ defect 0
  --> mW : 0 < n → ka 0 * al 0 ^ 3 * opX K Tails n (Vk 0 0 8 0) 0 ^ 2 ≤ ∫ (z : Pl) in Low, Sm (al 0) (be 0) z * W.u z ^ 2
  obtain ⟨Y, dY, eY, rY, -⟩ := half M F (Nat.lt_succ_self _) k1 P
  --> Y : Piece
  --> dY : ∀ (x : ℝ), 0 < x → Y.u (x, x) = (al last + be last) * scale 4 * M.ev n value x ∧ Y.ux (x, x) = (al last + be last) * scale 4 * M.ev n (opT lam n value) x / x - Y.uy (x, x) ∧ Y.uy (x, x) = (al last + be last) * scale 4 * (M.ev n (opT lam n value) x / 2 + (↑last - 2 * ↑last) * M.ev n skew x) / x
  --> eY : ∫ (z : Pl) in Low, Y.u z * Y.res (al last) (be last) g z = energy last
  --> rY : ∫ (z : Pl) in Low, z.1 * Y.res (al last) (be last) g z ^ 2 ≤ defect last
  rw [ea, eb] at dY eY rY
  --> dY : ∀ (x : ℝ), 0 < x → Y.u (x, x) = (be 0 + al 0) * scale 4 * M.ev n value x ∧ Y.ux (x, x) = (be 0 + al 0) * scale 4 * M.ev n (opT lam n value) x / x - Y.uy (x, x) ∧ Y.uy (x, x) = (be 0 + al 0) * scale 4 * … / x
  --> eY : ∫ (z : Pl) in Low, Y.u z * Y.res (be 0) (al 0) g z = energy last
  --> rY : ∫ (z : Pl) in Low, z.1 * Y.res (be 0) (al 0) g z ^ 2 ≤ defect last
  have ha := al_pos 0; have hb := be_pos 0
  --> ha : 0 < al 0;  hb : 0 < be 0
  have T := glue W Y ha hb g fun x hx => by
    --> x : ℝ;  hx : x ∈ Set.Ioo 0 1
    --> ⊢ W.u (x, x) = Y.u (x, x) ∧ W.ux (x, x) = Y.uy (x, x) ∧ W.uy (x, x) = Y.ux (x, x)
    obtain ⟨a0, a1, a2⟩ := dW x hx.1; obtain ⟨b0, b1, b2⟩ := dY x hx.1
    --> a0 : W.u (x, x) = (al 0 + be 0) * scale 4 * M.ev n value x
    --> a1 : W.ux (x, x) = (al 0 + be 0) * scale 4 * M.ev n (opT lam n value) x / x - W.uy (x, x)
    --> a2 : W.uy (x, x) = (al 0 + be 0) * scale 4 * (M.ev n (opT lam n value) x / 2 + (↑last - 2 * ↑0) * M.ev n skew x) / x
    --> b0 : Y.u (x, x) = (be 0 + al 0) * scale 4 * M.ev n value x
    --> b1 : Y.ux (x, x) = (be 0 + al 0) * scale 4 * M.ev n (opT lam n value) x / x - Y.uy (x, x)
    --> b2 : Y.uy (x, x) = (be 0 + al 0) * scale 4 * (M.ev n (opT lam n value) x / 2 + (↑last - 2 * ↑last) * M.ev n skew x) / x
    rw [a0, a1, a2, b0, b1, b2]; push_cast
    refine ⟨?_, ?_, ?_⟩ <;> ring
  --> T : Trial (al 0) (be 0) g (pw W.u Y.u) (pw W.ux Y.uy) (pw W.uy Y.ux) (pw (W.res (al 0) (be 0) g) (Y.res (be 0) (al 0) g))
  have E := (T.energy ha hb).2.symm.trans (integral_halves (f := fun z => W.u z * W.res (al 0) (be 0) g z)
    (g := fun z => Y.u z * Y.res (be 0) (al 0) g z) (T.energy ha hb).1 fun z a b => by simp [pw, a, b])
  --> E : Q (al 0) (be 0) g (pw W.u Y.u) (pw W.ux Y.uy) (pw W.uy Y.ux) = (∫ (z : Pl) in Low, W.u z * W.res (al 0) (be 0) g z) + ∫ (z : Pl) in Low, Y.u z * Y.res (be 0) (al 0) g z
  rw [eW, eY] at E
  --> E : Q (al 0) (be 0) g (pw W.u Y.u) (pw W.ux Y.uy) (pw W.uy Y.ux) = energy 0 + energy last
  have pa : 0 < arm := harm ▸ div_pos ha hb
  have sc (q : ℝ) (f fx fy : Pl → ℝ) :
      0 ≤ Q arm 1 (2 * arm * q) f fx fy ↔ 0 ≤ Q (al 0) (be 0) (2 * al 0 * q) f fx fy := by
    rw [← mul_nonneg_iff_of_pos_left hb, ← Q_scale pa hb, harm]
    --> ⊢ 0 ≤ Q (al 0 / be 0 * be 0) (be 0) (2 * (al 0 / be 0) * q * be 0) f fx fy ↔ …
    congr! 2 <;> field_simp
  constructor
  --> ⊢ Claim lower
  · intro q q0 q1
    --> q : ℝ;  q0 : 0 < q;  q1 : q < lower  ⊢ EnergyAtLeast (potential q) 0
    refine energy_of_square pa fun f fx fy adm => (sc _ _ _ _).2 ?_
    --> f fx fy : Pl → ℝ;  adm : Adm f fx fy  ⊢ 0 ≤ Q (al 0) (be 0) (2 * al 0 * q) f fx fy
    have i : Integrable (fun z : Pl => max z.1 z.2 * pw (W.res (al 0) (be 0) g) (Y.res (be 0) (al 0) g) z ^ 2)
        (volume.restrict Sq) := by
      have : Bd Sq fun z => max z.1 z.2 / (z.1 + z.2) := ⟨by fun_prop, 1, fun z hz => by
        --> z : Pl;  hz : z ∈ Sq  ⊢ |max z.1 z.2 / (z.1 + z.2)| ≤ 1
        obtain ⟨a, -, b, -⟩ := Sq_pos hz
        --> a : 0 < z.1;  b : 0 < z.2
        rw [abs_of_pos (by positivity), div_le_one (by positivity)]; /-> ⊢ max z.1 z.2 ≤ z.1 + z.2 -/ exact max_le_add_of_nonneg a.le b.le⟩
      exact IntegrableOn.congr_fun (this.mul (T.res.pow 2)).over
        (fun z hz => by obtain ⟨_, -, _, -⟩ := Sq_pos hz; field_simp) Sq_meas
    have d := integral_halves (f := fun z => z.1 * W.res (al 0) (be 0) g z ^ 2)
      (g := fun z => z.1 * Y.res (be 0) (al 0) g z ^ 2) i fun z a b => by simp [pw, a, b]
    --> d : ∫ (z : Pl) in Sq, max z.1 z.2 * pw (W.res (al 0) (be 0) g) (Y.res (be 0) (al 0) g) z ^ 2 = (∫ (z : Pl) in Low, z.1 * W.res (al 0) (be 0) g z ^ 2) + ∫ (z : Pl) in Low, z.1 * Y.res (be 0) (al 0) g z ^ 2
    have pos := T.temple ha hb ⟨by norm_num [← harm, arm], by norm_num [← harm, arm], g1, g2, harm ▸ poly⟩ ⟨i, d⟩
      (by rw [E]; exact lt_of_le_of_lt (by gcongr) below) adm
    --> pos : 0 ≤ Q (al 0) (be 0) g f fx fy
    have le : 2 * al 0 * q ≤ g := by unfold g; /-> ⊢ 2 * al 0 * q ≤ 2 * al 0 * lower -/ gcongr
    have p0 : 0 < 2 * al 0 * q := by positivity
    exact nonneg_of_mul_nonneg_right ((add_nonneg (mul_nonneg p0.le pos) (mul_nonneg (sub_nonneg.2 le)
      (setIntegral_nonneg Sq_meas fun z hz => mul_nonneg (Sm_pos ha hb hz).le (sq_nonneg _)))).trans
      (adm.convex ha hb le)) (p0.trans_le le)
  --> ⊢ ¬Claim top
  · intro H
    --> H : Claim top  ⊢ False
    have pos := (sc _ _ _ _).1 (square_of_energy pa (H upper (l0.trans lu) htop) T.adm T.der)
    --> pos : 0 ≤ Q (al 0) (be 0) (2 * al 0 * upper) (pw W.u Y.u) (pw W.ux Y.uy) (pw W.uy Y.ux)
    have c := T.adm.convex ha hb (g := g) (g' := 2 * al 0 * upper) (by unfold g; /-> ⊢ 2 * al 0 * lower ≤ 2 * al 0 * upper -/ gcongr)
    --> c : g * Q (al 0) (be 0) (2 * al 0 * upper) (pw W.u Y.u) (pw W.ux Y.uy) (pw W.uy Y.ux) + (2 * al 0 * upper - g) * ∫ (z : Pl) in Sq, Sm (al 0) (be 0) z * pw W.u Y.u z ^ 2 ≤ 2 * al 0 * upper * Q (al 0) (be 0) g (pw W.u Y.u) (pw W.ux Y.uy) (pw W.uy Y.ux)
    rw [E, integral_halves (f := fun z => Sm (al 0) (be 0) z * W.u z ^ 2)
      (g := fun z => Sm (be 0) (al 0) z * Y.u z ^ 2) (bd_Sm.mul (T.adm.x.bdd.pow 2)).hasInt.1
      fun z a b => by simp [pw, a, b, Sm_swap], g] at c
    --> c : 2 * al 0 * lower * … + (2 * al 0 * upper - 2 * al 0 * lower) * ((∫ (z : Pl) in Low, Sm (al 0) (be 0) z * W.u z ^ 2) + ∫ (z : Pl) in Low, Sm (be 0) (al 0) z * Y.u z ^ 2) ≤ 2 * al 0 * upper * (energy 0 + energy last)
    have mY : 0 ≤ ∫ z in Low, Sm (be 0) (al 0) z * Y.u z ^ 2 :=
      setIntegral_nonneg Low_meas fun z hz => mul_nonneg (Sm_pos hb ha hz.1).le (sq_nonneg _)
    have m := (mW (by rw [n_eq]; omega)).trans (le_add_of_nonneg_right mY)
    --> m : ka 0 * al 0 ^ 3 * opX K Tails n (Vk 0 0 8 0) 0 ^ 2 ≤ (∫ (z : Pl) in Low, Sm (al 0) (be 0) z * W.u z ^ 2) + ∫ (z : Pl) in Low, Sm (be 0) (al 0) z * Y.u z ^ 2
    have := mul_lt_mul_of_pos_left (above.trans_le (mul_le_mul_of_nonneg_left m (sub_pos.2 lu).le)) ha
    --> this : al 0 * ((energy 0 + energy last) * upper) < al 0 * ((upper - lower) * ((∫ (z : Pl) in Low, Sm (al 0) (be 0) z * W.u z ^ 2) + ∫ (z : Pl) in Low, Sm (be 0) (al 0) z * Y.u z ^ 2))
    linarith [mul_nonneg (mul_pos ha l0).le pos]

end
end Quad

/-! ## This value of `arm` -/
namespace Quad
lemma arm_eq : arm = (1 / 1 : ℝ) := by norm_num [arm]

lemma on_box {x y a b c d v : ℝ} (F : ℝ → ℝ → ℝ → ℝ → ℝ)
    (h : ∀ p q r s, 0 ≤ p → 0 ≤ q → 0 ≤ r → 0 ≤ s → 0 ≤ F p q r s)
    (x0 : a ≤ x) (x1 : x ≤ b) (y0 : c ≤ y) (y1 : y ≤ d) (e : F (x - a) (b - x) (y - c) (d - y) = v) : 0 ≤ v :=
  e ▸ h _ _ _ _ (sub_nonneg.2 x0) (sub_nonneg.2 x1) (sub_nonneg.2 y0) (sub_nonneg.2 y1)

set_option maxHeartbeats 40000000 in
lemma gapPoly_nonneg (x y : ℝ) (x0 : 0 ≤ x) (x1 : x ≤ 1) (y0 : 0 ≤ y) (y1 : y ≤ 1) : 0 ≤ gapPoly arm x y := by
  rw [show gapPoly arm x y = (397 / 100000 : ℝ) * x ^ (0 : ℕ) * y ^ (1 : ℕ) + (254827 / 50000 : ℝ) * x ^ (0 : ℕ) * y ^ (2 : ℕ) + (1709 / 2000 : ℝ) * x ^ (0 : ℕ) * y ^ (3 : ℕ) + (-8241 / 25000 : ℝ) * x ^ (0 : ℕ) * y ^ (4 : ℕ) + (11139 / 50000 : ℝ) * x ^ (0 : ℕ) * y ^ (5 : ℕ) + (-369 / 10000 : ℝ) * x ^ (0 : ℕ) * y ^ (6 : ℕ) + (27 / 4000 : ℝ) * x ^ (0 … (the rest is mostly numbers)
end Quad

set_option exponentiation.threshold 10000 in
theorem main : Facts → Claim (1.4697139504941192461234573740098008925883260873732740548880909229564988327613583713104124596095393749272233405249370254657855359725817640980465273035597637124980568852457647591949986602149396258656126659601285689286819937942231832653069640212832458016842500190343158890944578487317650208748062519909948154609803925760447974847254536159926310981342273756905797208915696256767897416255228834950396363800668601485165290419188642363709031327242001920196311533080570473358415120652988165527562980001669731393809612207536165529272042068054469795393103710333770352301857231405053729444739926539696642418258964482210804424038450852750265841785687733875288719901743552949591054526811784417906624261472994394057657554682635272763546368771240509764758887600447663264738181460502711039050926519732398290414110511780668244081490146563468232254018919318092462732000917473078547251399433588099240539587095625170736119170281059450498847455966208993071290755180202973648114357013287469016107119025889753567685724581866379853189593620730220316447995742567342251169169953065841821575841294638199263154551763764073736784577619865834466532166518179901631223386548274557169611979338196746310722506622571309388453958225178049579564533267555239829330481589713626644783632674512471824404797555835590067206761426150871948679843549414349906233832369757377179234439711462319790532067661434437015123340174580593833252127030730227495474743252220176213671665746150612725485909222136385933659541713930231176899693975141757637659280644124967207054089319713954349618693402108802116183014347698864560996717494204762014752185780111548086085719693943761055214681675746159386599480826177361463520068762232333572712022178238793185577160409450481745948810268478884206449836570922582515076709368501319548896987175979584021364933750727422378427444703807523329892946494926891642472675944691589820760847215777811189883709708032775804950924893190112526757416603251031837794619841500690165736286235356829370699757372783443285524156053262533250371033443680701245907169996624435152894133411375784525102893564018165975211796723383572745930975626230942894003330626677433372494125767242838847993376521598003651733171903840241732164633721677210932083890891324328399165687915262128570411369314128832244265599513499683712412582718503998222898176059080955637911458544471786204732009271111273632115806955249704329347487066948070766627452473504684391506912844478877011336467367614153551352138301722642126647335751735918150239725826143791167011584029415687355806037061932712540691000005618855653022791584090553316639571854493521596364532940509189637757653412198668885869768554495125085804999151209025433) ∧ ¬Claim (1.46971395049411924612345737400980089258832608737327405488809092295649883276135837131041245960953937492722334052493702546578553597258176409804652730355976371249805688524576475919499866021493962586561266596012856892868199379422318326530696402128324580168425001903431588909445784873176502087480625199099481546098039257604479748472545361599263109813422737569057972089156962567678974162552288349503963638006686014851652904191886423637090313272420019201963115330805704733584151206529881655275629800016697313938096122075361655292720420680544697953931037103337703523018572314050537294447399265396966424182589644822108044240384508527502658417856877338752887199017435529495910545268117844179066242614729943940576575546826352727635463687712405097647588876004476632647381814605027110390509265197323982904141105117806682440814901465634682322540189193180924627320009174730785472513994335880992405395870956251707361191702810594504988474559662089930712907551802029736481143570132874690161071190258897535676857245818663798531895936207302203164479957425673422511691699530658418215758412946381992631545517637640737367845776198658344665321665181799016312233865482745571696119793381967463107225066225713093884539582251780495795645332675552398293304815897136266447836326745124718244047975558355900672067614261508719486798435494143499062338323697573771792344397114623197905320676614344370151233401745805938332521270307302274954747432522201762136716657461506127254859092221363859336595417139302311768996939751417576376592806441249672070540893197139543496186934021088021161830143476988645609967174942047620147521857801115480860857196939437610552146816757461593865994808261773614635200687622323335727120221782387931855771604094504817459488102684788842064498365709225825150767093685013195488969871759795840213649337507274223784274447038075233298929464949268916424726759446915898207608472157778111898837097080327758049509248931901125267574166032510318377946198415006901657362862353568293706997573727834432855241560532625332503710334436807012459071699966244351528941334113757845251028935640181659752117967233835727459309756262309428940033306266774333724941257672428388479933765215980036517331719038402417321646337216772109320838908913243283991656879152621285704113693141288322442655995134996837124125827185039982228981760590809556379114585444717862047320092711112736321158069552497043293474870669480707666274524735046843915069128444788770113364673676141535513521383017226421266473357517359181502397258261437911670115840294156873558060370619327125406910000056188556530227915840905533166395718544935215963645329405091896377576534121986688858697685544951250858049991512090341191) :=
  fun facts => Quad.bounds facts (by norm_num [arm, Numerics.al, Numerics.be]) Quad.gapPoly_nonneg
    (by unfold Numerics.upper; norm_num)
```
